# Entropy of the hard-core gas on the cubic lattice: bounds proved in Lean

## Problem

Let N(L) be the number of subsets of an L by L by L cube of the cubic lattice that contain no two nearest neighbours. The number is the entropy per site: the limit of log N(L) / L³, with the natural logarithm.

## Result

The exact value is between 0.362287699 and 0.362507188. The gap is 0.061% of its size.

## The claim in Lean 4

```lean
import Mathlib

namespace Problem

noncomputable section

abbrev Site := Fin 3 → ℤ

def cube (L : ℕ) : Finset Site := Fintype.piFinset fun _ => Finset.Ico (0 : ℤ) L

def Independent (S : Finset Site) : Prop := ∀ x ∈ S, ∀ i : Fin 3, x + Pi.single i 1 ∉ S

open Classical in
def count (L : ℕ) : ℕ := ((cube L).powerset.filter Independent).card

end

end Problem

noncomputable def value : ℝ :=
  Filter.limsup (fun L : ℕ => Real.log (Problem.count L) / (L : ℝ) ^ 3) Filter.atTop

def Lower (b : ℝ) : Prop := b ≤ value

def Upper (b : ℝ) : Prop := value ≤ b
```

## Numerical facts for the lower bound

The proof assumes some finite numerical facts, as the proposition `Facts`, with their definitions in the namespace `Numerics`. They were checked in ball arithmetic by a generated program, which isn't shown.

## Proof for the lower bound

Comments that start with `-->` or `/->` are Lean's own output: what is new in the first goal and its hypotheses before the next tactic, apart from very long entries. In them, … is a subterm that hasn't changed since that goal or hypothesis was last shown.

```lean
section -- H.Spec

open Finset Matrix
noncomputable section
namespace HC
variable {ι : Type} [Fintype ι] [DecidableEq ι]

/-- An eigenbasis, sorted by the absolute value of the eigenvalue. -/
structure Eig (M : Matrix ι ι ℝ) where
  n : ℕ
  e : ℕ → ι → ℝ
  l : ℕ → ℝ
  orth : ∀ i < n, ∀ j < n, e i ⬝ᵥ e j = if i = j then 1 else 0
  pars : ∀ u v, u ⬝ᵥ v = ∑ i ∈ range n, (e i ⬝ᵥ u) * (e i ⬝ᵥ v)
  eig : ∀ i v, e i ⬝ᵥ M *ᵥ v = l i * (e i ⬝ᵥ v)
  anti : Antitone fun i => |l i|
  zero : ∀ i, n ≤ i → l i = 0

lemma symm_dot {M : Matrix ι ι ℝ} (h : M.IsSymm) (u v : ι → ℝ) : u ⬝ᵥ M *ᵥ v = M *ᵥ u ⬝ᵥ v := by
  rw [dotProduct_mulVec, ← mulVec_transpose, h]

lemma exists_eig {M : Matrix ι ι ℝ} (h : M.IsSymm) : Nonempty (Eig M) := by
  have H : M.IsHermitian := by rwa [IsHermitian, conjTranspose_eq_transpose_of_trivial]
  obtain ⟨n, σ, hσ⟩ : ∃ n, ∃ σ : Fin n ≃ ι, Monotone fun i => -|H.eigenvalues (σ i)| :=
    ⟨_, (Tuple.sort _).trans (Fintype.equivFin ι).symm,
      Tuple.monotone_sort fun i => -|H.eigenvalues ((Fintype.equivFin ι).symm i)|⟩
  refine ⟨n, fun i => if h : i < n then ⇑(H.eigenvectorBasis (σ ⟨i, h⟩)) else 0,
    fun i => if h : i < n then H.eigenvalues (σ ⟨i, h⟩) else 0, ?_, ?_, ?_, ?_, ?_⟩
  --> ⊢ ∀ i < n, ∀ j < n, ((if h : i < n then (H.eigenvectorBasis (σ ⟨i, h⟩)).ofLp else 0) ⬝ᵥ if h : j < n then (H.eigenvectorBasis (σ ⟨j, h⟩)).ofLp else 0) = if i = j then 1 else 0
  · intro i hi j hj
    --> i : ℕ;  hi : i < n;  j : ℕ;  hj : j < n
    have := orthonormal_iff_ite.1 H.eigenvectorBasis.orthonormal (σ ⟨i, hi⟩) (σ ⟨j, hj⟩)
    --> this : inner ℝ (H.eigenvectorBasis (σ ⟨i, hi⟩)) (H.eigenvectorBasis (σ ⟨j, hj⟩)) = if σ ⟨i, hi⟩ = σ ⟨j, hj⟩ then 1 else 0
    simpa [hi, hj, EuclideanSpace.inner_eq_star_dotProduct, dotProduct_comm] using this
  --> ⊢ ∀ (u v : ι → ℝ), u ⬝ᵥ v = ∑ i ∈ range n, (if h : i < n then (H.eigenvectorBasis (σ ⟨i, h⟩)).ofLp else 0) ⬝ᵥ u * (if h : i < n then (H.eigenvectorBasis (σ ⟨i, h⟩)).ofLp else 0) ⬝ᵥ v
  · intro u v
    --> u v : ι → ℝ
    have := H.eigenvectorBasis.sum_inner_mul_inner (WithLp.toLp 2 u) (WithLp.toLp 2 v)
    --> this : ∑ i, inner ℝ (WithLp.toLp 2 u) (H.eigenvectorBasis i) * inner ℝ (H.eigenvectorBasis i) (WithLp.toLp 2 v) = inner ℝ (WithLp.toLp 2 u) (WithLp.toLp 2 v)
    rw [← σ.sum_comp] at this
    --> this : ∑ i, inner ℝ (WithLp.toLp 2 u) (H.eigenvectorBasis (σ i)) * inner ℝ (H.eigenvectorBasis (σ i)) (WithLp.toLp 2 v) = …
    simpa [sum_range, EuclideanSpace.inner_eq_star_dotProduct, dotProduct_comm] using this.symm
  --> ⊢ ∀ (i : ℕ) (v : ι → ℝ), (if h : i < n then (H.eigenvectorBasis (σ ⟨i, h⟩)).ofLp else 0) ⬝ᵥ M *ᵥ v = (if h : i < n then H.eigenvalues (σ ⟨i, h⟩) else 0) * (if h : i < n then (H.eigenvectorBasis (σ ⟨i, h⟩)).ofLp else 0) ⬝ᵥ v
  · intro i v
    --> i : ℕ;  v : ι → ℝ
    split_ifs
    --> h✝ : i < n
    --> ⊢ (H.eigenvectorBasis (σ ⟨i, h✝⟩)).ofLp ⬝ᵥ M *ᵥ v = H.eigenvalues (σ ⟨i, h✝⟩) * (H.eigenvectorBasis (σ ⟨i, h✝⟩)).ofLp ⬝ᵥ v
    · rw [symm_dot h, H.mulVec_eigenvectorBasis]; /-> ⊢ H.eigenvalues (σ ⟨i, h✝⟩) • … ⬝ᵥ v = … -/ simp
    --> h✝ : ¬i < n  ⊢ 0 ⬝ᵥ M *ᵥ v = 0 * 0 ⬝ᵥ v
    · simp
  --> ⊢ Antitone fun i => |if h : i < n then H.eigenvalues (σ ⟨i, h⟩) else 0|
  · intro i j hij
    --> i j : ℕ;  hij : i ≤ j
    --> ⊢ (fun i => …) j ≤ (fun i => |if h : i < n then H.eigenvalues (σ ⟨i, h⟩) else 0|) i
    by_cases hj : j < n
    --> hj : j < n
    · have hi : i < n := by omega
      simpa [hi, hj] using @hσ ⟨i, hi⟩ ⟨j, hj⟩ hij
    --> hj : ¬j < n
    · simp [hj]
  --> ⊢ ∀ (i : ℕ), n ≤ i → (if h : i < n then H.eigenvalues (σ ⟨i, h⟩) else 0) = 0
  · intro i hi; /-> i : ℕ;  hi : n ≤ i -/ simp [not_lt.2 hi]

/-- A finite decreasing list of nonnegative numbers. -/
structure Sp where
  n : ℕ
  x : ℕ → ℝ
  nn : ∀ i, 0 ≤ x i
  anti : Antitone x
  zero : ∀ i, n ≤ i → x i = 0

def Sp.mom (s : Sp) (k : ℕ) : ℝ := ∑ i ∈ range s.n, s.x i ^ k

@[reducible] def Eig.sp {M : Matrix ι ι ℝ} (E : Eig M) : Sp :=
  ⟨E.n, fun i => |E.l i|, fun _ => abs_nonneg _, E.anti, fun i hi => by simp [E.zero i hi]⟩

open Classical in
def sv (M : Matrix ι ι ℝ) : Sp :=
  if h : Nonempty (Eig M) then h.some.sp else ⟨0, fun _ => 0, by simp, antitone_const, by simp⟩

variable {M : Matrix ι ι ℝ}

lemma sv_eq (h : M.IsSymm) : ∃ E : Eig M, sv M = E.sp := ⟨_, dif_pos (exists_eig h)⟩

lemma mom_sv (h : M.IsSymm) (k : ℕ) : (sv M).mom (2 * k + 2) = (M ^ (2 * k + 2)).trace := by
  obtain ⟨E, hE⟩ := sv_eq h
  --> E : Eig M;  hE : sv M = E.sp
  have h1 : ∀ k i v, E.e i ⬝ᵥ (M ^ k) *ᵥ v = E.l i ^ k * (E.e i ⬝ᵥ v) := by
    intro k i v
    --> i : ℕ;  v : ι → ℝ
    induction k with
    --> ⊢ E.e i ⬝ᵥ M ^ 0 *ᵥ v = E.l i ^ 0 * E.e i ⬝ᵥ v
    | zero => simp
    --> ih : E.e i ⬝ᵥ M ^ k *ᵥ v = E.l i ^ k * E.e i ⬝ᵥ v
    --> ⊢ E.e i ⬝ᵥ M ^ (k + 1) *ᵥ v = E.l i ^ (k + 1) * E.e i ⬝ᵥ v
    | succ k ih => rw [pow_succ', ← mulVec_mulVec, E.eig, ih]; /-> ⊢ E.l i * (E.l i ^ k * E.e i ⬝ᵥ v) = E.l i ^ (k + 1) * E.e i ⬝ᵥ v -/ ring
  have h2 : ∀ (k : ℕ) a, (M ^ k) a a = ∑ i ∈ range E.n, E.l i ^ k * (E.e i a * E.e i a) := by
    intro k a
    --> a : ι
    have := E.pars (Pi.single a 1) ((M ^ k) *ᵥ Pi.single a 1)
    --> this : Pi.single a 1 ⬝ᵥ M ^ k *ᵥ Pi.single a 1 = ∑ i ∈ range E.n, E.e i ⬝ᵥ Pi.single a 1 * E.e i ⬝ᵥ M ^ k *ᵥ Pi.single a 1
    simp only [h1] at this
    --> this : … = ∑ x ∈ range E.n, E.e x ⬝ᵥ Pi.single a 1 * (E.l x ^ k * E.e x ⬝ᵥ Pi.single a 1)
    simpa [mul_left_comm] using this
  simp only [trace, diag_apply, h2, hE, Sp.mom]
  --> ⊢ ∑ x ∈ range E.n, |E.l x| ^ (2 * k + 2) = ∑ i, ∑ i_1 ∈ range E.n, E.l i_1 ^ (2 * k + 2) * (E.e i_1 i * E.e i_1 i)
  rw [sum_comm]
  --> ⊢ ∑ x ∈ range E.n, |E.l x| ^ (2 * k + 2) = ∑ y ∈ range E.n, ∑ x, E.l y ^ (2 * k + 2) * (E.e y x * E.e y x)
  refine sum_congr rfl fun i hi => ?_
  --> i : ℕ;  hi : i ∈ range E.n  ⊢ |E.l i| ^ (2 * k + 2) = ∑ x, E.l i ^ (2 * k + 2) * (E.e i x * E.e i x)
  have := E.orth i (mem_range.1 hi) i (mem_range.1 hi)
  --> this : E.e i ⬝ᵥ E.e i = if i = i then 1 else 0
  rw [← mul_sum, ← dotProduct, this, Even.pow_abs ⟨k + 1, by ring⟩]; /-> ⊢ E.l i ^ (2 * k + 2) = E.l i ^ (2 * k + 2) * if i = i then 1 else 0 -/ simp

lemma Eig.nrm (E : Eig M) (v) : v ⬝ᵥ v = ∑ i ∈ range E.n, (E.e i ⬝ᵥ v) ^ 2 := by
  rw [E.pars]; /-> ⊢ ∑ i ∈ range E.n, E.e i ⬝ᵥ v * E.e i ⬝ᵥ v = ∑ i ∈ range E.n, (E.e i ⬝ᵥ v) ^ 2 -/ simp only [sq]

lemma Eig.nrm2 (E : Eig M) (v) :
    M *ᵥ v ⬝ᵥ M *ᵥ v = ∑ i ∈ range E.n, E.l i ^ 2 * (E.e i ⬝ᵥ v) ^ 2 := by
  rw [E.nrm]; /-> ⊢ ∑ i ∈ range E.n, (E.e i ⬝ᵥ M *ᵥ v) ^ 2 = ∑ i ∈ range E.n, E.l i ^ 2 * (E.e i ⬝ᵥ v) ^ 2 -/ simp only [E.eig, mul_pow]

lemma dot_nn (v : ι → ℝ) : 0 ≤ v ⬝ᵥ v := sum_nonneg fun _ _ => mul_self_nonneg _

lemma dot_amgm (u v : ι → ℝ) (t : ℝ) : 2 * t * (u ⬝ᵥ v) ≤ u ⬝ᵥ u + t ^ 2 * (v ⬝ᵥ v) := by
  have := dot_nn (u - t • v)
  --> this : 0 ≤ (u - t • v) ⬝ᵥ (u - t • v)
  simp only [sub_dotProduct, dotProduct_sub, smul_dotProduct, dotProduct_smul, smul_eq_mul,
    dotProduct_comm v u] at this
  --> this : 0 ≤ u ⬝ᵥ u - t * u ⬝ᵥ v - t * (u ⬝ᵥ v - t * v ⬝ᵥ v)
  linarith

/-- `a`, `b`, `c` are the first three moments of a vector. -/
def Triple (s : Sp) (a b c : ℝ) : Prop := ∃ l w : ℕ → ℝ, (∀ i, s.x i = |l i|) ∧
  ∀ p q r, p * a + q * b + r * c = ∑ i ∈ range s.n, (p + q * l i + r * l i ^ 2) * w i ^ 2

lemma triple_sv (h : M.IsSymm) (v) : Triple (sv M) (v ⬝ᵥ v) (M *ᵥ v ⬝ᵥ v) (M *ᵥ v ⬝ᵥ M *ᵥ v) := by
  obtain ⟨E, hE⟩ := sv_eq h
  --> E : Eig M;  hE : sv M = E.sp
  rw [hE]
  --> ⊢ Triple E.sp (v ⬝ᵥ v) (M *ᵥ v ⬝ᵥ v) (M *ᵥ v ⬝ᵥ M *ᵥ v)
  refine ⟨E.l, fun i => E.e i ⬝ᵥ v, fun _ => rfl, fun p q r => ?_⟩
  --> p q r : ℝ
  --> ⊢ p * v ⬝ᵥ v + q * M *ᵥ v ⬝ᵥ v + r * M *ᵥ v ⬝ᵥ M *ᵥ v = ∑ i ∈ range E.sp.n, (p + q * E.l i + r * E.l i ^ 2) * (fun i => E.e i ⬝ᵥ v) i ^ 2
  rw [E.nrm2, E.nrm, E.pars (M *ᵥ v)]
  --> ⊢ p * ∑ i ∈ range E.n, (E.e i ⬝ᵥ v) ^ 2 + q * ∑ i ∈ range E.n, E.e i ⬝ᵥ M *ᵥ v * E.e i ⬝ᵥ v + r * ∑ i ∈ range E.n, E.l i ^ 2 * (E.e i ⬝ᵥ v) ^ 2 = …
  simp only [mul_sum, ← sum_add_distrib, E.eig]
  --> ⊢ ∑ x ∈ range E.n, (p * (E.e x ⬝ᵥ v) ^ 2 + q * (E.l x * E.e x ⬝ᵥ v * E.e x ⬝ᵥ v) + r * (E.l x ^ 2 * (E.e x ⬝ᵥ v) ^ 2)) = ∑ x ∈ range E.n, (p + q * E.l x + r * E.l x ^ 2) * (E.e x ⬝ᵥ v) ^ 2
  exact sum_congr rfl fun _ _ => by ring

variable {s : Sp} {a b c : ℝ}

lemma Triple.nn (h : Triple s a b c) (p q r) (H : ∀ i l, s.x i = |l| → 0 ≤ p + q * l + r * l ^ 2) :
    0 ≤ p * a + q * b + r * c := by
  obtain ⟨l, w, h1, h2⟩ := h
  --> l w : ℕ → ℝ;  h1 : ∀ (i : ℕ), s.x i = |l i|
  --> h2 : ∀ (p q r : ℝ), p * a + q * b + r * c = ∑ i ∈ range s.n, (p + q * l i + r * l i ^ 2) * w i ^ 2
  rw [h2]; /-> ⊢ 0 ≤ ∑ i ∈ range s.n, (p + q * l i + r * l i ^ 2) * w i ^ 2 -/ exact sum_nonneg fun i _ => mul_nonneg (H i _ (h1 i)) (sq_nonneg _)

lemma Triple.ray (h : Triple s a b c) : b ≤ s.x 0 * a := by
  have := h.nn (s.x 0) (-1) 0 fun i l hl => by linarith [s.anti i.zero_le, le_abs_self l]
  --> this : 0 ≤ s.x 0 * a + -1 * b + 0 * c
  linarith

lemma Triple.norm (h : Triple s a b c) : c ≤ s.x 0 ^ 2 * a := by
  have := h.nn (s.x 0 ^ 2) 0 (-1) fun i l hl => by
    --> i : ℕ;  l : ℝ;  hl : s.x i = |l|  ⊢ 0 ≤ s.x 0 ^ 2 + 0 * l + -1 * l ^ 2
    nlinarith [s.anti i.zero_le, sq_abs l, abs_nonneg l]
  --> this : 0 ≤ s.x 0 ^ 2 * a + 0 * b + -1 * c
  linarith

lemma Triple.temple (h : Triple s a b c) {β τ} (h1 : s.x 1 ≤ β) (h2 : β ≤ τ)
    (h3 : c + β * τ * a < (β + τ) * b) : s.x 0 ≤ τ := by
  by_contra! h4
  --> h4 : τ < s.x 0  ⊢ False
  have := h.nn (β * τ) (-(β + τ)) 1 fun i l hl => by
    --> i : ℕ;  l : ℝ;  hl : s.x i = |l|  ⊢ 0 ≤ β * τ + -(β + τ) * l + 1 * l ^ 2
    have : l ≤ β ∨ τ ≤ l := by
      rcases i with _ | i
      --> hl : s.x 0 = |l|
      · rcases abs_cases l with h | h
        --> h : |l| = l ∧ 0 ≤ l
        · right; /-> ⊢ τ ≤ l -/ linarith
        --> h : |l| = -l ∧ l < 0
        · left; /-> ⊢ l ≤ β -/ linarith [s.nn 1]
      --> hl : s.x (i + 1) = |l|
      · left; linarith [s.anti (show 1 ≤ i + 1 by omega), le_abs_self l]
    rcases this with h | h <;> nlinarith
  --> this : 0 ≤ β * τ * a + -(β + τ) * b + 1 * c
  linarith

lemma sum_cut {f : ℕ → ℝ} {n m} (h : n ≤ m) (H : ∀ i, n ≤ i → f i = 0) :
    ∑ i ∈ range m, f i = ∑ i ∈ range n, f i :=
  (sum_subset (range_mono h) fun i _ hi => H i (by simpa using hi)).symm

lemma Sp.mom_eq (s : Sp) {k m} (hk : k ≠ 0) (h : s.n ≤ m) : s.mom k = ∑ i ∈ range m, s.x i ^ k :=
  (sum_cut h fun i hi => by simp [s.zero i hi, hk]).symm

lemma Sp.mom_nn (s : Sp) (k) : 0 ≤ s.mom k := sum_nonneg fun _ _ => pow_nonneg (s.nn _) _

def Sp.Lo (s : Sp) (lo : ℕ → ℝ) : Prop := ∀ j, 0 ≤ lo j ∧ lo j ≤ s.x j

lemma Sp.slack {lo} (h : s.Lo lo) {n} (hn : n ≠ 0) (r k) :
    s.x k ^ n - lo k ^ n ≤ s.mom n - ∑ j ∈ range r, lo j ^ n := by
  rw [s.mom_eq (m := s.n + r + k + 1) hn (by omega)]
  --> ⊢ s.x k ^ n - lo k ^ n ≤ ∑ i ∈ range (s.n + r + k + 1), s.x i ^ n - ∑ j ∈ range r, lo j ^ n
  have h1 := single_le_sum (s := range (s.n + r + k + 1)) (f := fun j => s.x j ^ n - lo j ^ n) (a := k)
    (fun j _ => sub_nonneg.2 (pow_le_pow_left₀ (h j).1 (h j).2 _)) (mem_range.2 (by omega))
  --> h1 : s.x k ^ n - lo k ^ n ≤ ∑ x ∈ range (s.n + r + k + 1), (s.x x ^ n - lo x ^ n)
  have h2 := sum_le_sum_of_subset_of_nonneg (range_mono (show r ≤ s.n + r + k + 1 by omega))
    fun j _ _ => pow_nonneg (h j).1 n
  --> h2 : ∑ i ∈ range r, lo i ^ n ≤ ∑ i ∈ range (s.n + r + k + 1), lo i ^ n
  rw [sum_sub_distrib] at h1
  --> h1 : s.x k ^ n - lo k ^ n ≤ ∑ x ∈ range (s.n + r + k + 1), s.x x ^ n - ∑ x ∈ range (s.n + r + k + 1), lo x ^ n
  linarith

lemma Sp.le_mom {lo} (h : s.Lo lo) {n} (hn : n ≠ 0) (r) : ∑ j ∈ range r, lo j ^ n ≤ s.mom n := by
  linarith [Sp.slack h hn r 0, pow_le_pow_left₀ (h 0).1 (h 0).2 n]

lemma convex_four {f : ℝ → ℝ} (hf : ConvexOn ℝ (Set.Ici 0) f) (h0 : 0 ≤ b) (h1 : b ≤ a) (h2 : b ≤ c) :
    f a - f b ≤ f (c + (a - b)) - f c := by
  rcases h1.eq_or_lt with rfl | h1
  --> h1 : b ≤ b  ⊢ f b - f b ≤ f (c + (b - b)) - f c
  · simp
  --> h1 : b < a
  have hd : 0 < c + a - 2 * b := by linarith
  have hs : (a - b) / (c + a - 2 * b) + (c - b) / (c + a - 2 * b) = 1 := by
    rw [← add_div, div_eq_one_iff_eq hd.ne']; /-> ⊢ a - b + (c - b) = c + a - 2 * b -/ ring
  have hp := div_nonneg (sub_nonneg.2 h1.le) hd.le
  --> hp : 0 ≤ (a - b) / (c + a - 2 * b)
  have hq := div_nonneg (sub_nonneg.2 h2) hd.le
  --> hq : 0 ≤ (c - b) / (c + a - 2 * b)
  have he := div_mul_cancel₀ (a - b) hd.ne'
  --> he : (a - b) / (c + a - 2 * b) * (c + a - 2 * b) = a - b
  generalize (a - b) / (c + a - 2 * b) = p at *
  --> p : ℝ;  hs : p + (c - b) / (c + a - 2 * b) = 1;  hp : 0 ≤ p;  he : p * (c + a - 2 * b) = a - b
  generalize (c - b) / (c + a - 2 * b) = q at *
  --> q : ℝ;  hq : 0 ≤ q;  hs : p + q = 1
  have hc : 0 ≤ c + (a - b) := by linarith
  have e1 := hf.2 h0 hc hp hq hs
  --> e1 : f (p • b + q • (c + (a - b))) ≤ p • f b + q • f (c + (a - b))
  have e2 := hf.2 hc h0 hp hq hs
  --> e2 : f (p • (c + (a - b)) + q • b) ≤ p • f (c + (a - b)) + q • f b
  obtain rfl : q = 1 - p := by linarith
  simp only [smul_eq_mul] at e1 e2
  --> e1 : f (p * b + (1 - p) * (c + (a - b))) ≤ p * f b + (1 - p) * f (c + (a - b))
  --> e2 : f (p * (c + (a - b)) + (1 - p) * b) ≤ p * f (c + (a - b)) + (1 - p) * f b
  rw [show p * b + (1 - p) * (c + (a - b)) = c by linarith] at e1
  --> e1 : f c ≤ p * f b + (1 - p) * f (c + (a - b))
  rw [show p * (c + (a - b)) + (1 - p) * b = a by linarith] at e2
  --> e2 : f a ≤ p * f (c + (a - b)) + (1 - p) * f b
  linarith

/-- A low moment bounds a higher one. -/
lemma Sp.extend {lo hi : ℕ → ℝ} (h : s.Lo lo) {n m r k : ℕ} {y : ℝ} (hn : n ≠ 0) (hm : n ≤ m)
    (hr : ∀ j, r ≤ j → lo j = 0) (hk : ∀ j < k, s.x j ≤ hi j) (hy : 0 ≤ y)
    (H : s.mom n + lo k ^ n ≤ y ^ n + ∑ j ∈ range r, lo j ^ n) :
    s.mom m ≤ ∑ j ∈ range r, lo j ^ m + ∑ j ∈ range k, (hi j ^ m - lo j ^ m) + y ^ m - lo k ^ m := by
  have hm0 : m ≠ 0 := by omega
  have hp : (1 : ℝ) ≤ m / n := (one_le_div (by positivity)).2 (by exact_mod_cast hm)
  have e : ∀ x : ℝ, 0 ≤ x → (x ^ n) ^ ((m : ℝ) / n) = x ^ m := fun x hx => by
    --> x : ℝ;  hx : 0 ≤ x  ⊢ (x ^ n) ^ (↑m / ↑n) = x ^ m
    rw [← Real.rpow_natCast, ← Real.rpow_mul hx, mul_div_cancel₀ _ (by positivity), Real.rpow_natCast]
  have hl := fun j => pow_le_pow_left₀ (h j).1 (h j).2 n
  --> hl : ∀ (j : ℕ), lo j ^ n ≤ s.x j ^ n
  have key : ∀ N, k + 1 ≤ N → ∃ A, s.x k ^ n ≤ A ∧ A ≤ ∑ j ∈ range N, (s.x j ^ n - lo j ^ n) + lo k ^ n ∧
      ∑ j ∈ range N, (s.x j ^ m - lo j ^ m) ≤
        ∑ j ∈ range k, (s.x j ^ m - lo j ^ m) + A ^ ((m : ℝ) / n) - lo k ^ m := by
    intro N hN
    --> N : ℕ;  hN : k + 1 ≤ N
    induction N, hN using Nat.le_induction with
    | base =>
      --> ⊢ ∃ A, s.x k ^ n ≤ A ∧ A ≤ ∑ j ∈ range (k + 1), (s.x j ^ n - lo j ^ n) + lo k ^ n ∧ ∑ j ∈ range (k + 1), (s.x j ^ m - lo j ^ m) ≤ …
      refine ⟨_, le_rfl, ?_, ?_⟩ <;> rw [sum_range_succ]
      --> ⊢ s.x k ^ n ≤ ∑ x ∈ range k, (s.x x ^ n - lo x ^ n) + (s.x k ^ n - lo k ^ n) + lo k ^ n
      · linarith [sum_nonneg (s := range k) fun j _ => sub_nonneg.2 (hl j)]
      --> ⊢ ∑ x ∈ range k, (s.x x ^ m - lo x ^ m) + (s.x k ^ m - lo k ^ m) ≤ … + (s.x k ^ n) ^ (↑m / ↑n) - lo k ^ m
      · rw [e _ (s.nn k)]; /-> ⊢ … ≤ … + s.x k ^ m - lo k ^ m -/ linarith
    | succ N hN ih =>
      --> ih : ∃ A, s.x k ^ n ≤ A ∧ A ≤ ∑ j ∈ range N, (s.x j ^ n - lo j ^ n) + lo k ^ n ∧ ∑ j ∈ range N, (s.x j ^ m - lo j ^ m) ≤ ∑ j ∈ range k, (s.x j ^ m - lo j ^ m) + A ^ (↑m / ↑n) - lo k ^ m
      --> ⊢ ∃ A, s.x k ^ n ≤ A ∧ A ≤ ∑ j ∈ range (N + 1), (s.x j ^ n - lo j ^ n) + lo k ^ n ∧ ∑ j ∈ range (N + 1), (s.x j ^ m - lo j ^ m) ≤ …
      obtain ⟨A, h1, h2, h3⟩ := ih
      --> A : ℝ;  h1 : s.x k ^ n ≤ A;  h2 : A ≤ ∑ j ∈ range N, (s.x j ^ n - lo j ^ n) + lo k ^ n
      --> h3 : ∑ j ∈ range N, (s.x j ^ m - lo j ^ m) ≤ ∑ j ∈ range k, (s.x j ^ m - lo j ^ m) + A ^ (↑m / ↑n) - lo k ^ m
      have := convex_four (convexOn_rpow hp) (pow_nonneg (h N).1 n) (hl N)
        ((hl N).trans ((pow_le_pow_left₀ (s.nn N) (s.anti (by omega)) n).trans h1))
      --> this : (s.x N ^ n) ^ (↑m / ↑n) - (lo N ^ n) ^ (↑m / ↑n) ≤ (A + (s.x N ^ n - lo N ^ n)) ^ (↑m / ↑n) - A ^ (↑m / ↑n)
      simp only [e _ (s.nn N), e _ (h N).1] at this
      --> this : s.x N ^ m - lo N ^ m ≤ (A + (s.x N ^ n - lo N ^ n)) ^ (↑m / ↑n) - A ^ (↑m / ↑n)
      refine ⟨A + (s.x N ^ n - lo N ^ n), by linarith [hl N], ?_, ?_⟩ <;> rw [sum_range_succ] <;> linarith
  obtain ⟨A, h1, h2, h3⟩ := key (s.n + r + k + 1) (by omega)
  --> A : ℝ;  h1 : s.x k ^ n ≤ A;  h2 : A ≤ ∑ j ∈ range (s.n + r + k + 1), (s.x j ^ n - lo j ^ n) + lo k ^ n
  --> h3 : ∑ j ∈ range (s.n + r + k + 1), (s.x j ^ m - lo j ^ m) ≤ ∑ j ∈ range k, (s.x j ^ m - lo j ^ m) + A ^ (↑m / ↑n) - lo k ^ m
  rw [sum_sub_distrib, ← s.mom_eq (by omega) (by omega),
    sum_cut (n := r) (by omega) (fun j hj => by simp [hr j hj, hn, hm0])] at h2 h3
  --> h2 : A ≤ s.mom n - ∑ i ∈ range r, lo i ^ n + lo k ^ n
  --> h3 : s.mom m - ∑ i ∈ range r, lo i ^ m ≤ ∑ j ∈ range k, (s.x j ^ m - lo j ^ m) + A ^ (↑m / ↑n) - lo k ^ m
  have h4 : A ^ ((m : ℝ) / n) ≤ y ^ m := by
    rw [← e y hy]; /-> ⊢ A ^ (↑m / ↑n) ≤ (y ^ n) ^ (↑m / ↑n) -/ exact Real.rpow_le_rpow ((pow_nonneg (s.nn k) n).trans h1) (by linarith) (by positivity)
  have h5 : ∑ j ∈ range k, (s.x j ^ m - lo j ^ m) ≤ ∑ j ∈ range k, (hi j ^ m - lo j ^ m) :=
    sum_le_sum fun j hj => by linarith [pow_le_pow_left₀ (s.nn j) (hk j (mem_range.1 hj)) m]
  linarith

lemma Sp.schatten (s : Sp) {n m : ℕ} {y : ℝ} (hn : n ≠ 0) (hm : n ≤ m) (hy : 0 ≤ y)
    (H : s.mom n ≤ y ^ n) : s.mom m ≤ y ^ m := by
  have hm0 : m ≠ 0 := by omega
  simpa [hm0] using Sp.extend (s := s) (lo := 0) (hi := 0) (r := 0) (k := 0)
    (fun j => ⟨le_rfl, s.nn j⟩) hn hm (by simp) (by simp) hy (by simpa [hn])

def comb (r : ℕ) (X : ℕ → ι → ℝ) (c : ℕ → ℝ) : ι → ℝ := ∑ i ∈ range r, c i • X i

def Contr (r : ℕ) (X : ℕ → ι → ℝ) : Prop := ∀ c, comb r X c ⬝ᵥ comb r X c ≤ ∑ i ∈ range r, c i ^ 2

variable {r : ℕ} {X : ℕ → ι → ℝ}

lemma comb_dot (c v) : comb r X c ⬝ᵥ v = ∑ i ∈ range r, c i * (X i ⬝ᵥ v) := by
  simp [comb, sum_dotProduct]

lemma comb_single {j} (h : j < r) : comb r X (fun i => if i = j then 1 else 0) = X j := by
  simp [comb, h]

lemma Contr.bessel (h : Contr r X) (v) : ∑ i ∈ range r, (X i ⬝ᵥ v) ^ 2 ≤ v ⬝ᵥ v := by
  have h1 := dot_amgm (comb r X fun i => X i ⬝ᵥ v) v 1
  --> h1 : 2 * 1 * (comb r X fun i => X i ⬝ᵥ v) ⬝ᵥ v ≤ ((comb r X fun i => X i ⬝ᵥ v) ⬝ᵥ comb r X fun i => X i ⬝ᵥ v) + 1 ^ 2 * v ⬝ᵥ v
  rw [comb_dot _ v] at h1
  --> h1 : 2 * 1 * ∑ i ∈ range r, X i ⬝ᵥ v * X i ⬝ᵥ v ≤ …
  simp only [← sq] at h1
  --> h1 : 2 * 1 * ∑ x ∈ range r, (X x ⬝ᵥ v) ^ 2 ≤ …
  linarith [h fun i => X i ⬝ᵥ v]

lemma exists_ker {j r} (h : j < r) (X Y : ℕ → ι → ℝ) : ∃ c : ℕ → ℝ, 0 < ∑ i ∈ range r, c i ^ 2 ∧
    (∀ i, j < i → c i = 0) ∧ ∀ k < j, Y k ⬝ᵥ comb r X c = 0 := by
  obtain ⟨c, h1, h2⟩ := (Submodule.ne_bot_iff _).1 (LinearMap.ker_ne_bot_of_finrank_lt
    (f := mulVecLin (of fun (k : Fin j) (i : Fin (j + 1)) => X i ⬝ᵥ Y k)) (by simp))
  --> c : Fin (j + 1) → ℝ;  h1 : c ∈ (of fun k i => X ↑i ⬝ᵥ Y ↑k).mulVecLin.ker;  h2 : c ≠ 0
  obtain ⟨i, hi⟩ := Function.ne_iff.1 h2
  --> i : Fin (j + 1);  hi : c i ≠ 0 i
  refine ⟨fun i => if h : i < j + 1 then c ⟨i, h⟩ else 0, ?_, fun i hi => dif_neg (by omega), fun k hk => ?_⟩
  --> ⊢ 0 < ∑ i ∈ range r, (fun i => if h : i < j + 1 then c ⟨i, h⟩ else 0) i ^ 2
  · exact sum_pos' (fun _ _ => sq_nonneg _) ⟨i, mem_range.2 (by omega), by
      --> ⊢ 0 < (fun i => if h : i < j + 1 then c ⟨i, h⟩ else 0) ↑i ^ 2
      simp only [i.2, dite_true]; /-> ⊢ 0 < c ⟨↑i, ⋯⟩ ^ 2 -/ exact sq_pos_iff.2 hi⟩
  --> k : ℕ;  hk : k < j  ⊢ (Y k ⬝ᵥ comb r X fun i => if h : i < j + 1 then c ⟨i, h⟩ else 0) = 0
  · rw [dotProduct_comm, comb_dot, sum_cut (n := j + 1) h fun i hi => by rw [dif_neg (by omega), zero_mul],
      sum_range]
    --> ⊢ ∑ i, (if h : ↑i < j + 1 then c ⟨↑i, h⟩ else 0) * X ↑i ⬝ᵥ Y k = 0
    refine Eq.trans (sum_congr rfl fun i _ => ?_) (congrFun (LinearMap.mem_ker.1 h1) ⟨k, hk⟩)
    --> hi : c i✝ ≠ 0 i✝;  x✝ : i ∈ univ  ⊢ … = (fun j_1 => of (fun k i => X ↑i ⬝ᵥ Y ↑k) ⟨k, hk⟩ j_1) i * c i
    rw [dif_pos i.2, mul_comm]; /-> ⊢ X ↑i ⬝ᵥ Y k * c ⟨↑i, ⋯⟩ = (fun j_1 => of (fun k i => X ↑i ⬝ᵥ Y ↑k) ⟨k, hk⟩ j_1) i * c i -/ rfl

lemma ritz (h : M.IsSymm) (hX : Contr r X) {lo : ℕ → ℝ}
    (H : ∀ c : ℕ → ℝ, ∑ i ∈ range r, lo i ^ 2 * c i ^ 2 ≤ M *ᵥ comb r X c ⬝ᵥ M *ᵥ comb r X c)
    (ha : Antitone lo) (hr : ∀ j, r ≤ j → lo j = 0) : (sv M).Lo lo := by
  intro j
  --> j : ℕ  ⊢ 0 ≤ lo j ∧ lo j ≤ (sv M).x j
  have h0 : 0 ≤ lo j := hr (j + r) (by omega) ▸ ha (by omega)
  refine ⟨h0, ?_⟩
  --> ⊢ lo j ≤ (sv M).x j
  rcases le_or_gt r j with hj | hj
  --> hj : r ≤ j
  · rw [hr j hj]; /-> ⊢ 0 ≤ (sv M).x j -/ exact Sp.nn _ _
  --> hj : j < r
  obtain ⟨E, hE⟩ := sv_eq h
  --> E : Eig M;  hE : sv M = E.sp
  obtain ⟨c, h1, h2, h3⟩ := exists_ker hj X E.e
  --> c : ℕ → ℝ;  h1 : 0 < ∑ i ∈ range r, c i ^ 2;  h2 : ∀ (i : ℕ), j < i → c i = 0
  --> h3 : ∀ k < j, E.e k ⬝ᵥ comb r X c = 0
  rw [hE]
  --> ⊢ lo j ≤ E.sp.x j
  refine (le_abs_self _).trans (sq_le_sq.1 (le_of_mul_le_mul_right ?_ h1))
  --> ⊢ lo j ^ 2 * ∑ i ∈ range r, c i ^ 2 ≤ E.l j ^ 2 * ∑ i ∈ range r, c i ^ 2
  refine le_trans ?_ ((H c).trans (le_trans ?_ (mul_le_mul_of_nonneg_left (hX c) (sq_nonneg _))))
  --> ⊢ lo j ^ 2 * ∑ i ∈ range r, c i ^ 2 ≤ ∑ i ∈ range r, lo i ^ 2 * c i ^ 2
  · rw [mul_sum]
    --> ⊢ ∑ i ∈ range r, lo j ^ 2 * c i ^ 2 ≤ ∑ i ∈ range r, lo i ^ 2 * c i ^ 2
    refine sum_le_sum fun i _ => ?_
    --> i : ℕ;  x✝ : i ∈ range r  ⊢ lo j ^ 2 * c i ^ 2 ≤ lo i ^ 2 * c i ^ 2
    rcases le_or_gt i j with hi | hi
    --> hi : i ≤ j
    · have := ha hi; /-> this : lo j ≤ lo i -/ gcongr
    --> hi : j < i
    · simp [h2 i hi]
  --> ⊢ M *ᵥ comb r X c ⬝ᵥ M *ᵥ comb r X c ≤ E.l j ^ 2 * comb r X c ⬝ᵥ comb r X c
  · rw [E.nrm2, E.nrm, mul_sum]
    --> ⊢ ∑ i ∈ range E.n, E.l i ^ 2 * (E.e i ⬝ᵥ comb r X c) ^ 2 ≤ ∑ i ∈ range E.n, E.l j ^ 2 * (E.e i ⬝ᵥ comb r X c) ^ 2
    refine sum_le_sum fun i _ => ?_
    --> i : ℕ;  x✝ : i ∈ range E.n
    --> ⊢ E.l i ^ 2 * (E.e i ⬝ᵥ comb r X c) ^ 2 ≤ E.l j ^ 2 * (E.e i ⬝ᵥ comb r X c) ^ 2
    rcases le_or_gt j i with hi | hi
    --> hi : j ≤ i
    · exact mul_le_mul_of_nonneg_right (sq_le_sq.2 (E.anti hi)) (sq_nonneg _)
    --> hi : i < j
    · simp [h3 i hi]

lemma sv_le (h : M.IsSymm) {j τ} (hτ : 0 ≤ τ)
    (H : ∀ v, (∀ k < j, X k ⬝ᵥ v = 0) → M *ᵥ v ⬝ᵥ M *ᵥ v ≤ τ ^ 2 * (v ⬝ᵥ v)) : (sv M).x j ≤ τ := by
  obtain ⟨E, hE⟩ := sv_eq h
  --> E : Eig M;  hE : sv M = E.sp
  rw [hE]
  --> ⊢ E.sp.x j ≤ τ
  rcases le_or_gt E.n j with hj | hj
  --> hj : E.n ≤ j
  · rwa [E.sp.zero j hj]
  --> hj : j < E.n
  obtain ⟨c, h1, h2, h3⟩ := exists_ker hj E.e X
  --> c : ℕ → ℝ;  h1 : 0 < ∑ i ∈ range E.n, c i ^ 2;  h2 : ∀ (i : ℕ), j < i → c i = 0
  --> h3 : ∀ k < j, X k ⬝ᵥ comb E.n E.e c = 0
  have h4 := H _ h3
  --> h4 : M *ᵥ comb E.n E.e c ⬝ᵥ M *ᵥ comb E.n E.e c ≤ τ ^ 2 * comb E.n E.e c ⬝ᵥ comb E.n E.e c
  have e : ∀ i ∈ range E.n, E.e i ⬝ᵥ comb E.n E.e c = c i := fun i hi => by
    --> i : ℕ;  hi : i ∈ range E.n  ⊢ E.e i ⬝ᵥ comb E.n E.e c = c i
    rw [dotProduct_comm, comb_dot, sum_congr rfl fun k hk => by rw [E.orth k (mem_range.1 hk) i (mem_range.1 hi)]]
    --> ⊢ (∑ k ∈ range E.n, c k * if k = i then 1 else 0) = c i
    simp [mem_range.1 hi]
  rw [E.nrm2, E.nrm] at h4
  --> h4 : ∑ i ∈ range E.n, E.l i ^ 2 * (E.e i ⬝ᵥ comb E.n E.e c) ^ 2 ≤ τ ^ 2 * ∑ i ∈ range E.n, (E.e i ⬝ᵥ comb E.n E.e c) ^ 2
  simp +contextual only [e] at h4
  --> h4 : ∑ x ∈ range E.n, E.l x ^ 2 * c x ^ 2 ≤ τ ^ 2 * ∑ x ∈ range E.n, c x ^ 2
  refine abs_le_of_sq_le_sq (le_of_mul_le_mul_right (le_trans ?_ h4) h1) hτ
  --> ⊢ E.l j ^ 2 * ∑ x ∈ range E.n, c x ^ 2 ≤ ∑ x ∈ range E.n, E.l x ^ 2 * c x ^ 2
  rw [mul_sum]
  --> ⊢ ∑ i ∈ range E.n, E.l j ^ 2 * c i ^ 2 ≤ ∑ x ∈ range E.n, E.l x ^ 2 * c x ^ 2
  refine sum_le_sum fun i _ => ?_
  --> i : ℕ;  x✝ : i ∈ range E.n  ⊢ E.l j ^ 2 * c i ^ 2 ≤ E.l i ^ 2 * c i ^ 2
  rcases le_or_gt i j with hi | hi
  --> hi : i ≤ j
  · exact mul_le_mul_of_nonneg_right (sq_le_sq.2 (E.anti hi)) (sq_nonneg _)
  --> hi : j < i
  · simp [h2 i hi]

lemma young (ha : 0 ≤ a) (hb : 0 ≤ b) (p : ℕ) : (p + 1) * a ^ p * b ≤ b ^ (p + 1) + p * a ^ (p + 1) := by
  induction p with
  --> ⊢ (↑0 + 1) * a ^ 0 * b ≤ b ^ (0 + 1) + ↑0 * a ^ (0 + 1)
  | zero => simp
  | succ p ih =>
    --> ih : (↑p + 1) * a ^ p * b ≤ b ^ (p + 1) + ↑p * a ^ (p + 1)
    --> ⊢ (↑(p + 1) + 1) * a ^ (p + 1) * b ≤ b ^ (p + 1 + 1) + ↑(p + 1) * a ^ (p + 1 + 1)
    have : 0 ≤ (p + 1) * a ^ p * (a - b) ^ 2 := by positivity
    push_cast; /-> ⊢ (↑p + 1 + 1) * a ^ (p + 1) * b ≤ b ^ (p + 1 + 1) + (↑p + 1) * a ^ (p + 1 + 1) -/ linear_combination b * ih + this

lemma Eig.jensen (E : Eig M) {v} (p : ℕ) (ha : 0 ≤ a) (h1 : v ⬝ᵥ v ≤ c) :
    (p + 1) * a ^ p * (M *ᵥ v ⬝ᵥ M *ᵥ v) ≤
      ∑ i ∈ range E.n, (E.l i ^ 2) ^ (p + 1) * (E.e i ⬝ᵥ v) ^ 2 + p * a ^ (p + 1) * c := by
  grw [← h1, E.nrm2, E.nrm, mul_sum, mul_sum, ← sum_add_distrib]
  --> ⊢ ∑ i ∈ range E.n, (↑p + 1) * a ^ p * (E.l i ^ 2 * (E.e i ⬝ᵥ v) ^ 2) ≤ ∑ x ∈ range E.n, ((E.l x ^ 2) ^ (p + 1) * (E.e x ⬝ᵥ v) ^ 2 + ↑p * a ^ (p + 1) * (E.e x ⬝ᵥ v) ^ 2)
  exact sum_le_sum fun i _ => by linear_combination (E.e i ⬝ᵥ v) ^ 2 * young ha (sq_nonneg (E.l i)) p

lemma pinch (h : M.IsSymm) {z : ι → ℝ} {ζ β : ℝ} {lo : ℕ → ℝ} {p : ℕ} (hβ : 0 < β)
    (hX : ∀ a (t : ℝ), (comb r X a + t • z) ⬝ᵥ (comb r X a + t • z) ≤ ∑ i ∈ range r, a i ^ 2 + t ^ 2 * ζ)
    (hlo : ∀ j < r, lo j ^ 2 ≤ M *ᵥ X j ⬝ᵥ M *ᵥ X j)
    (hm : (sv M).mom (2 * p + 2) ≤ ∑ j ∈ range r, lo j ^ (2 * p + 2) + β ^ (2 * p + 2)) :
    M *ᵥ z ⬝ᵥ M *ᵥ z ≤ β ^ 2 * ζ := by
  obtain ⟨E, hE⟩ := sv_eq h
  --> E : Eig M;  hE : sv M = E.sp
  have hz : z ⬝ᵥ z ≤ ζ := by simpa [comb] using hX 0 1
  rcases ((dot_nn z).trans hz).eq_or_lt with rfl | hζ
  --> hX : ∀ (a : ℕ → ℝ) (t : ℝ), (comb r X a + t • z) ⬝ᵥ (comb r X a + t • z) ≤ ∑ i ∈ range r, a i ^ 2 + t ^ 2 * 0
  --> hz : z ⬝ᵥ z ≤ 0  ⊢ M *ᵥ z ⬝ᵥ M *ᵥ z ≤ β ^ 2 * 0
  · simp [dotProduct_self_eq_zero.1 (hz.antisymm (dot_nn z))]
  --> hζ : 0 < ζ
  simp only [hE, Sp.mom, show 2 * p + 2 = 2 * (p + 1) by ring, pow_mul, sq_abs] at hm
  --> hm : ∑ x ∈ range E.n, (E.l x ^ 2) ^ (p + 1) ≤ ∑ x ∈ range r, (lo x ^ 2) ^ (p + 1) + (β ^ 2) ^ (p + 1)
  have h1 : ∀ j ∈ range r, (lo j ^ 2) ^ (p + 1) ≤ ∑ i ∈ range E.n, (E.l i ^ 2) ^ (p + 1) * (E.e i ⬝ᵥ X j) ^ 2 := by
    intro j hj
    --> j : ℕ;  hj : j ∈ range r
    rw [mem_range] at hj
    --> hj : j < r
    have := E.jensen (v := X j) (c := 1) p (sq_nonneg (lo j))
      (by simpa [comb_single hj, hj] using hX (fun i => if i = j then 1 else 0) 0)
    --> this : (↑p + 1) * (lo j ^ 2) ^ p * M *ᵥ X j ⬝ᵥ M *ᵥ X j ≤ ∑ i ∈ range E.n, (E.l i ^ 2) ^ (p + 1) * (E.e i ⬝ᵥ X j) ^ 2 + ↑p * (lo j ^ 2) ^ (p + 1) * 1
    grw [← hlo j hj] at this
    --> this : (↑p + 1) * (lo j ^ 2) ^ p * lo j ^ 2 ≤ …
    linear_combination this
  have h2 : ∀ i ∈ range E.n, ζ * ∑ j ∈ range r, (E.l i ^ 2) ^ (p + 1) * (E.e i ⬝ᵥ X j) ^ 2 +
      (E.l i ^ 2) ^ (p + 1) * (E.e i ⬝ᵥ z) ^ 2 ≤ ζ * (E.l i ^ 2) ^ (p + 1) := by
    intro i hi
    --> i : ℕ;  hi : i ∈ range E.n
    rw [mem_range] at hi
    --> hi : i < E.n
    obtain ⟨t, ht⟩ : ∃ t, E.e i ⬝ᵥ z = t * ζ := ⟨_, (div_mul_cancel₀ _ hζ.ne').symm⟩
    have := dot_amgm (comb r X (fun j => E.e i ⬝ᵥ X j) + t • z) (E.e i) 1
    --> this : 2 * 1 * ((comb r X fun j => E.e i ⬝ᵥ X j) + t • z) ⬝ᵥ E.e i ≤ ((comb r X fun j => E.e i ⬝ᵥ X j) + t • z) ⬝ᵥ ((comb r X fun j => E.e i ⬝ᵥ X j) + t • z) + 1 ^ 2 * E.e i ⬝ᵥ E.e i
    grw [hX, E.orth i hi i hi, add_dotProduct, comb_dot, smul_dotProduct] at this
    --> this : 2 * 1 * (∑ i_1 ∈ range r, E.e i ⬝ᵥ X i_1 * X i_1 ⬝ᵥ E.e i + t • (z ⬝ᵥ E.e i)) ≤ ∑ i_1 ∈ range r, (E.e i ⬝ᵥ X i_1) ^ 2 + t ^ 2 * ζ + 1 ^ 2 * if i = i then 1 else 0
    simp only [dotProduct_comm _ (E.e i), ← sq, ht, if_true, smul_eq_mul] at this
    --> this : 2 * 1 * (∑ x ∈ range r, (E.e i ⬝ᵥ X x) ^ 2 + t * (t * ζ)) ≤ ∑ x ∈ range r, (E.e i ⬝ᵥ X x) ^ 2 + t ^ 2 * ζ + 1 ^ 2 * 1
    rw [← mul_sum, ht]
    --> ⊢ ζ * ((E.l i ^ 2) ^ (p + 1) * ∑ i_1 ∈ range r, (E.e i ⬝ᵥ X i_1) ^ 2) + (E.l i ^ 2) ^ (p + 1) * (t * ζ) ^ 2 ≤ ζ * (E.l i ^ 2) ^ (p + 1)
    linear_combination (ζ * (E.l i ^ 2) ^ (p + 1)) * this
  have h3 := sum_le_sum h2
  --> h3 : ∑ i ∈ range E.n, (ζ * ∑ j ∈ range r, (E.l i ^ 2) ^ (p + 1) * (E.e i ⬝ᵥ X j) ^ 2 + (E.l i ^ 2) ^ (p + 1) * (E.e i ⬝ᵥ z) ^ 2) ≤ ∑ i ∈ range E.n, ζ * (E.l i ^ 2) ^ (p + 1)
  rw [sum_add_distrib, ← mul_sum, ← mul_sum, sum_comm] at h3
  --> h3 : ζ * ∑ y ∈ range r, ∑ x ∈ range E.n, (E.l x ^ 2) ^ (p + 1) * (E.e x ⬝ᵥ X y) ^ 2 + ∑ x ∈ range E.n, (E.l x ^ 2) ^ (p + 1) * (E.e x ⬝ᵥ z) ^ 2 ≤ ζ * ∑ i ∈ range E.n, (E.l i ^ 2) ^ (p + 1)
  refine le_of_mul_le_mul_left ?_ (show 0 < (p + 1) * (β ^ 2) ^ p by positivity)
  --> ⊢ (↑p + 1) * (β ^ 2) ^ p * M *ᵥ z ⬝ᵥ M *ᵥ z ≤ (↑p + 1) * (β ^ 2) ^ p * (β ^ 2 * ζ)
  linear_combination E.jensen p (sq_nonneg β) hz + h3 + ζ * sum_le_sum h1 + ζ * hm

/-- Temple's inequality for a block of vectors. -/
lemma block (h : M.IsSymm) (hX : Contr r X) {lo g k θ : ℕ → ℝ} {β τ : ℝ} {p j : ℕ} (hβ : 0 < β) (hτ : β < τ)
    (H : ∀ c : ℕ → ℝ, ∑ i ∈ range r, lo i ^ 2 * c i ^ 2 ≤ M *ᵥ comb r X c ⬝ᵥ M *ᵥ comb r X c)
    (hg : ∀ c : ℕ → ℝ, M *ᵥ comb r X c ⬝ᵥ M *ᵥ comb r X c ≤ ∑ i ∈ range r, g i * c i ^ 2)
    (hk : ∀ c : ℕ → ℝ, M *ᵥ comb r X c ⬝ᵥ M *ᵥ comb r X c - 2 * (M *ᵥ comb r X c ⬝ᵥ comb r X (θ * c))
      + ∑ i ∈ range r, (θ * c) i ^ 2 ≤ ∑ i ∈ range r, k i * c i ^ 2)
    (hm : (sv M).mom (2 * p + 2) ≤ ∑ j ∈ range r, lo j ^ (2 * p + 2) + β ^ (2 * p + 2))
    (hj : ∀ i < r, i < j ∨ g i + k i * (θ i ^ 2 / τ + β) / (τ - β) ≤ τ ^ 2) : (sv M).x j ≤ τ := by
  have hτ0 := hβ.trans hτ
  --> hτ0 : 0 < τ
  have hd := sub_pos.2 hτ
  --> hd : 0 < τ - β
  refine sv_le (X := X) h hτ0.le fun v hv => ?_
  --> v : ι → ℝ;  hv : ∀ k < j, X k ⬝ᵥ v = 0  ⊢ M *ᵥ v ⬝ᵥ M *ᵥ v ≤ τ ^ 2 * v ⬝ᵥ v
  obtain ⟨c, hc⟩ : ∃ c : ℕ → ℝ, ∀ i, X i ⬝ᵥ v = c i := ⟨_, fun _ => rfl⟩
  obtain ⟨z, hz⟩ : ∃ z, v = comb r X c + z := ⟨v - comb r X c, by simp⟩
  obtain ⟨ζ, hζ⟩ : ∃ ζ, v ⬝ᵥ v = ∑ i ∈ range r, c i ^ 2 + ζ := ⟨_, (add_sub_cancel _ _).symm⟩
  have h1 : ∀ a (t : ℝ), (comb r X a + t • z) ⬝ᵥ (comb r X a + t • z) ≤ ∑ i ∈ range r, a i ^ 2 + t ^ 2 * ζ := by
    intro a t
    --> a : ℕ → ℝ;  t : ℝ
    obtain ⟨b, rfl⟩ : ∃ b, a = b + t • c := ⟨a - t • c, by simp⟩
    --> ⊢ (comb r X (b + t • c) + t • z) ⬝ᵥ (comb r X (b + t • c) + t • z) ≤ ∑ i ∈ range r, (b + t • c) i ^ 2 + t ^ 2 * ζ
    have e : comb r X (b + t • c) + t • z = comb r X b + t • v := by
      simp [hz, comb, add_smul, sum_add_distrib, smul_sum, smul_smul, add_assoc]
    have e2 : ∑ i ∈ range r, (b + t • c) i ^ 2 = ∑ i ∈ range r, b i ^ 2 + 2 * t * (comb r X b ⬝ᵥ v)
        + t ^ 2 * ∑ i ∈ range r, c i ^ 2 := by
      simp only [comb_dot, hc, mul_sum, ← sum_add_distrib]
      --> ⊢ ∑ i ∈ range r, (b + t • c) i ^ 2 = ∑ x ∈ range r, (b x ^ 2 + 2 * t * (b x * c x) + t ^ 2 * c x ^ 2)
      exact sum_congr rfl fun _ _ => by simp; /-> x✝ : x✝¹ ∈ range r  ⊢ (b x✝¹ + t * c x✝¹) ^ 2 = b x✝¹ ^ 2 + 2 * t * (b x✝¹ * c x✝¹) + t ^ 2 * c x✝¹ ^ 2 -/ ring
    simp only [e, e2, add_dotProduct, dotProduct_add, smul_dotProduct, dotProduct_smul, smul_eq_mul, hζ,
      dotProduct_comm v (comb r X b)]
    --> ⊢ comb r X b ⬝ᵥ comb r X b + t * comb r X b ⬝ᵥ v + t * (comb r X b ⬝ᵥ v + t * (∑ i ∈ range r, c i ^ 2 + ζ)) ≤ ∑ i ∈ range r, b i ^ 2 + 2 * t * comb r X b ⬝ᵥ v + t ^ 2 * ∑ i ∈ range r, c i ^ 2 + t ^ 2 * ζ
    linarith [hX b]
  have h2 := pinch h hβ h1 (fun j hj => by simpa [comb_single hj, hj] using H fun i => if i = j then 1 else 0) hm
  --> h2 : M *ᵥ z ⬝ᵥ M *ᵥ z ≤ β ^ 2 * ζ
  have h3 : ∀ a (t : ℝ), 2 * t * (M *ᵥ comb r X a ⬝ᵥ z) ≤ ∑ i ∈ range r, k i * a i ^ 2 + t ^ 2 * ζ := by
    intro a t
    --> a : ℕ → ℝ;  t : ℝ
    have := dot_amgm (M *ᵥ comb r X a) (comb r X (θ * a) + t • z) 1
    --> this : 2 * 1 * M *ᵥ comb r X a ⬝ᵥ (comb r X (θ * a) + t • z) ≤ M *ᵥ comb r X a ⬝ᵥ M *ᵥ comb r X a + 1 ^ 2 * (comb r X (θ * a) + t • z) ⬝ᵥ (comb r X (θ * a) + t • z)
    grw [h1, dotProduct_add, dotProduct_smul, smul_eq_mul] at this
    --> this : 2 * 1 * (M *ᵥ comb r X a ⬝ᵥ comb r X (θ * a) + t * M *ᵥ comb r X a ⬝ᵥ z) ≤ M *ᵥ comb r X a ⬝ᵥ M *ᵥ comb r X a + 1 ^ 2 * (∑ i ∈ range r, (θ * a) i ^ 2 + t ^ 2 * ζ)
    linarith [hk a]
  have h4 : ∀ t : ℝ, 2 * t * (M *ᵥ comb r X c ⬝ᵥ M *ᵥ z - M *ᵥ comb r X (θ * c) ⬝ᵥ z) ≤
      ∑ i ∈ range r, k i * c i ^ 2 + t ^ 2 * (β ^ 2 * ζ) := by
    intro t
    --> t : ℝ
    have := dot_amgm (M *ᵥ comb r X c - comb r X (θ * c)) (M *ᵥ z) t
    --> this : 2 * t * (M *ᵥ comb r X c - comb r X (θ * c)) ⬝ᵥ M *ᵥ z ≤ (M *ᵥ comb r X c - comb r X (θ * c)) ⬝ᵥ (M *ᵥ comb r X c - comb r X (θ * c)) + t ^ 2 * M *ᵥ z ⬝ᵥ M *ᵥ z
    grw [h2] at this
    --> this : … ≤ … + t ^ 2 * (β ^ 2 * ζ)
    simp only [sub_dotProduct, dotProduct_sub, symm_dot h (comb r X (θ * c)) z,
      dotProduct_comm (comb r X (θ * c)) (M *ᵥ comb r X c)] at this
    --> this : 2 * t * (M *ᵥ comb r X c ⬝ᵥ M *ᵥ z - M *ᵥ comb r X (θ * c) ⬝ᵥ z) ≤ M *ᵥ comb r X c ⬝ᵥ M *ᵥ comb r X c - M *ᵥ comb r X c ⬝ᵥ comb r X (θ * c) - (M *ᵥ comb r X c ⬝ᵥ comb r X (θ * c) - comb r X (θ * c) ⬝ᵥ comb r X (θ * c)) + t ^ 2 * (β ^ 2 * ζ)
    linarith [hk c, hX (θ * c)]
  have h5 : τ * (τ - β) * ∑ i ∈ range r, g i * c i ^ 2 + ∑ i ∈ range r, k i * (θ * c) i ^ 2
      + τ * β * ∑ i ∈ range r, k i * c i ^ 2 ≤ τ * (τ - β) * τ ^ 2 * ∑ i ∈ range r, c i ^ 2 := by
    simp only [mul_sum, ← sum_add_distrib, Pi.mul_apply]
    --> ⊢ ∑ x ∈ range r, (τ * (τ - β) * (g x * c x ^ 2) + k x * (θ x * c x) ^ 2 + τ * β * (k x * c x ^ 2)) ≤ ∑ i ∈ range r, τ * (τ - β) * τ ^ 2 * c i ^ 2
    refine sum_le_sum fun i hi => ?_
    --> i : ℕ;  hi : i ∈ range r
    --> ⊢ τ * (τ - β) * (g i * c i ^ 2) + k i * (θ i * c i) ^ 2 + τ * β * (k i * c i ^ 2) ≤ τ * (τ - β) * τ ^ 2 * c i ^ 2
    rcases hj i (mem_range.1 hi) with h | h
    --> h : i < j
    · simp [← hc, hv i h]
    --> h : g i + k i * (θ i ^ 2 / τ + β) / (τ - β) ≤ τ ^ 2
    · refine le_trans (le_of_eq ?_) (le_of_le_of_eq
        (mul_le_mul_of_nonneg_left h (show 0 ≤ τ * (τ - β) * c i ^ 2 by positivity)) (by ring))
      --> ⊢ … = τ * (τ - β) * c i ^ 2 * (g i + k i * (θ i ^ 2 / τ + β) / (τ - β))
      field_simp; /-> ⊢ c i ^ 2 * (τ * (τ - β) * g i + k i * θ i ^ 2 + τ * β * k i) = c i ^ 2 * (τ * (τ - β) * g i + k i * (θ i ^ 2 + τ * β)) -/ ring
  obtain ⟨u, hu⟩ : ∃ u, τ = β + u * β := ⟨(τ - β) / β, by field_simp; /-> ⊢ τ = β + (τ - β) -/ ring⟩
  rw [hζ, hz]
  --> ⊢ M *ᵥ (comb r X c + z) ⬝ᵥ M *ᵥ (comb r X c + z) ≤ τ ^ 2 * (∑ i ∈ range r, c i ^ 2 + ζ)
  simp only [mulVec_add, add_dotProduct, dotProduct_add, dotProduct_comm (M *ᵥ z) (M *ᵥ comb r X c)]
  --> ⊢ M *ᵥ comb r X c ⬝ᵥ M *ᵥ comb r X c + M *ᵥ comb r X c ⬝ᵥ M *ᵥ z + (M *ᵥ comb r X c ⬝ᵥ M *ᵥ z + M *ᵥ z ⬝ᵥ M *ᵥ z) ≤ …
  have hp : 0 < τ * (τ - β) := by positivity
  refine le_of_mul_le_mul_left ?_ hp
  --> ⊢ τ * (τ - β) * (… + …) ≤ τ * (τ - β) * (τ ^ 2 * (∑ i ∈ range r, c i ^ 2 + ζ))
  linear_combination (norm := (rw [hu]; apply le_of_eq; ring)) (τ * (τ - β)) * (hg c + h2) + h3 (θ * c) (τ * (τ - β))
    + (τ * β) * h4 u + h5

def qf (r : ℕ) (G : ℕ → ℕ → ℝ) (c : ℕ → ℝ) : ℝ := ∑ i ∈ range r, ∑ j ∈ range r, G i j * c i * c j

lemma comb_comb (Y : ℕ → ι → ℝ) (c) : comb r X c ⬝ᵥ comb r Y c = qf r (fun i j => X i ⬝ᵥ Y j) c := by
  rw [comb_dot]
  --> ⊢ ∑ i ∈ range r, c i * X i ⬝ᵥ comb r Y c = qf r (fun i j => X i ⬝ᵥ Y j) c
  simp only [dotProduct_comm _ (comb r Y c), comb_dot, mul_sum]
  --> ⊢ ∑ x ∈ range r, ∑ i ∈ range r, c x * (c i * Y i ⬝ᵥ X x) = qf r (fun i j => X i ⬝ᵥ Y j) c
  exact sum_congr rfl fun _ _ => sum_congr rfl fun _ _ => by rw [dotProduct_comm]; /-> x✝² : x✝³ ∈ range r;  x✝ : x✝¹ ∈ range r  ⊢ c x✝³ * (c x✝¹ * X x✝³ ⬝ᵥ Y x✝¹) = (fun i j => X i ⬝ᵥ Y j) x✝³ x✝¹ * c x✝³ * c x✝¹ -/ ring

lemma mulVec_comb (c) : M *ᵥ comb r X c = comb r (fun i => M *ᵥ X i) c := by
  simp [comb, mulVec_sum, mulVec_smul]

/-- Gershgorin's bound, with weights, for a matrix known within `e`. -/
lemma gersh {G A e : ℕ → ℕ → ℝ} {w d : ℕ → ℝ} (hw : ∀ i < r, 0 < w i)
    (hG : ∀ i < r, ∀ j < r, |G i j - A i j| ≤ e i j) (hs : ∀ i j, G i j = G j i) (c : ℕ → ℝ) :
    |qf r G c - ∑ i ∈ range r, d i * c i ^ 2| ≤
      ∑ i ∈ range r, (∑ j ∈ range r, (|A i j - if i = j then d i else 0| + e i j) * w j) / w i * c i ^ 2 := by
  set E : ℕ → ℕ → ℝ := fun i j => G i j - if i = j then d i else 0 with hE
  have hE2 : ∀ i j, E j i = E i j := fun i j => by simp only [hE, hs i j]; /-> i j : ℕ  ⊢ (G j i - if j = i then d j else 0) = G j i - if i = j then d i else 0 -/ grind
  have e1 : qf r G c - ∑ i ∈ range r, d i * c i ^ 2 = qf r E c := by
    rw [qf, ← sum_sub_distrib]
    --> ⊢ ∑ x ∈ range r, (∑ j ∈ range r, G x j * c x * c j - d x * c x ^ 2) = qf r E c
    exact sum_congr rfl fun i hi => by simp [hE, sub_mul, mem_range.1 hi, sq, mul_assoc]
  have h1 : |qf r E c| ≤ ∑ i ∈ range r, ∑ j ∈ range r,
      (|E i j| * w j / w i * c i ^ 2 + |E j i| * w i / w j * c j ^ 2) / 2 := by
    refine (abs_sum_le_sum_abs _ _).trans (sum_le_sum fun i hi => (abs_sum_le_sum_abs _ _).trans (sum_le_sum fun j hj => ?_))
    --> i : ℕ;  hi : i ∈ range r;  j : ℕ;  hj : j ∈ range r
    --> ⊢ |E i j * c i * c j| ≤ (|E i j| * w j / w i * c i ^ 2 + |E j i| * w i / w j * c j ^ 2) / 2
    have := hw i (mem_range.1 hi); have := hw j (mem_range.1 hj)
    --> this✝ : 0 < w i;  this : 0 < w j
    have h : 0 ≤ |E i j| * (w j * |c i| - w i * |c j|) ^ 2 / (2 * w i * w j) := by positivity
    rw [hE2 i j, abs_mul, abs_mul, ← sq_abs (c i), ← sq_abs (c j), ← sub_nonneg]
    --> ⊢ 0 ≤ (|E i j| * w j / w i * |c i| ^ 2 + |E i j| * w i / w j * |c j| ^ 2) / 2 - |E i j| * |c i| * |c j|
    refine h.trans_eq ?_
    --> ⊢ |E i j| * (w j * |c i| - w i * |c j|) ^ 2 / (2 * w i * w j) = …
    field_simp; /-> ⊢ … = |E i j| * (w j ^ 2 * |c i| ^ 2 + w i ^ 2 * |c j| ^ 2 - w j * |c i| * w i * |c j| * 2) -/ ring
  simp only [← sum_div, sum_add_distrib] at h1
  --> h1 : |qf r E c| ≤ (∑ x ∈ range r, ∑ x_1 ∈ range r, |E x x_1| * w x_1 / w x * c x ^ 2 + ∑ x ∈ range r, ∑ x_1 ∈ range r, |E x_1 x| * w x / w x_1 * c x_1 ^ 2) / 2
  rw [sum_comm (f := fun i j => |E j i| * w i / w j * c j ^ 2), add_self_div_two] at h1
  --> h1 : |qf r E c| ≤ ∑ x ∈ range r, ∑ x_1 ∈ range r, |E x x_1| * w x_1 / w x * c x ^ 2
  rw [e1]
  --> ⊢ |qf r E c| ≤ …
  refine h1.trans (sum_le_sum fun i hi => ?_)
  --> i : ℕ;  hi : i ∈ range r  ⊢ ∑ x ∈ range r, |E i x| * w x / w i * c i ^ 2 ≤ …
  rw [sum_div, sum_mul]
  --> ⊢ … ≤ ∑ i_1 ∈ range r, (|A i i_1 - if i = i_1 then d i else 0| + e i i_1) * w i_1 / w i * c i ^ 2
  refine sum_le_sum fun j hj => ?_
  --> j : ℕ;  hj : j ∈ range r
  --> ⊢ |E i j| * w j / w i * c i ^ 2 ≤ (|A i j - if i = j then d i else 0| + e i j) * w j / w i * c i ^ 2
  have := hw i (mem_range.1 hi); have := hw j (mem_range.1 hj)
  --> this✝ : 0 < w i;  this : 0 < w j
  gcongr
  --> ⊢ |E i j| ≤ |A i j - if i = j then d i else 0| + e i j
  linarith [abs_sub_le (G i j) (A i j) (if i = j then d i else 0), hG i (mem_range.1 hi) j (mem_range.1 hj)]

end HC

end
end

section -- H.Net

open Finset Matrix
noncomputable section
namespace HC
set_option maxHeartbeats 300000
variable {ι κ S H G A B A' B' V : Type} [Fintype ι] [DecidableEq ι] [Fintype κ] [DecidableEq κ]
  [Fintype S] [DecidableEq S] [Fintype H] [DecidableEq H] [Fintype G] [Fintype A] [DecidableEq A]
  [Fintype B] [DecidableEq B] [Fintype A'] [DecidableEq A'] [Fintype B'] [DecidableEq B']
  [Fintype V] [DecidableEq V]

lemma sum_fun_prod (f : (V → A × B) → ℝ) : ∑ c, f c = ∑ a : V → A, ∑ b : V → B, f fun v => (a v, b v) := by
  rw [← (Equiv.arrowProdEquivProdArrow V (fun _ => A) fun _ => B).symm.sum_comp, Fintype.sum_prod_type]; /-> ⊢ ∑ x, ∑ y, f ((Equiv.arrowProdEquivProdArrow V (fun x => A) fun x => B).symm (x, y)) = ∑ a, ∑ b, f fun v => (a v, b v) -/ rfl

lemma path_sum (n) (M : Fin n → Matrix ι ι ℝ) (N : Matrix ι ι ℝ) : ((List.ofFn M).prod * N).trace =
    ∑ c : Fin (n + 1) → ι, (∏ i, M i (c i.castSucc) (c i.succ)) * N (c (Fin.last n)) (c 0) := by
  induction n generalizing N with
  --> M : Fin 0 → Matrix ι ι ℝ
  --> ⊢ ((List.ofFn M).prod * N).trace = ∑ c, (∏ i, M i (c i.castSucc) (c i.succ)) * N (c (Fin.last 0)) (c 0)
  | zero => rw [← (Equiv.funUnique (Fin 1) ι).symm.sum_comp]; /-> ⊢ ((List.ofFn M).prod * N).trace = ∑ i, (∏ i_1, M i_1 ((Equiv.funUnique (Fin 1) ι).symm i i_1.castSucc) ((Equiv.funUnique (Fin 1) ι).symm i i_1.succ)) * N ((Equiv.funUnique (Fin 1) ι).symm i (Fin.last 0)) ((Equiv.funUnique (Fin 1) ι).symm i 0) -/ simp [trace]
  | succ n ih =>
    --> ih : ∀ (M : Fin n → Matrix ι ι ℝ) (N : Matrix ι ι ℝ), ((List.ofFn M).prod * N).trace = ∑ c, (∏ i, M i (c i.castSucc) (c i.succ)) * N (c (Fin.last n)) (c 0)
    --> M : Fin (n + 1) → Matrix ι ι ℝ
    --> ⊢ ((List.ofFn M).prod * N).trace = ∑ c, (∏ i, M i (c i.castSucc) (c i.succ)) * N (c (Fin.last (n + 1))) (c 0)
    rw [List.ofFn_succ, List.prod_cons, mul_assoc, trace_mul_comm, mul_assoc, ih,
      ← (Fin.consEquiv fun _ : Fin (n + 2) => ι).sum_comp, Fintype.sum_prod_type_right]
    --> ⊢ ∑ c, (∏ i, M i.succ (c i.castSucc) (c i.succ)) * (N * M 0) (c (Fin.last n)) (c 0) = ∑ y, ∑ x, (∏ i, M i ((Fin.consEquiv fun x => ι) (x, y) i.castSucc) ((Fin.consEquiv fun x => ι) (x, y) i.succ)) * N ((Fin.consEquiv fun x => ι) (x, y) (Fin.last (n + 1))) ((Fin.consEquiv fun x => ι) (x, y) 0)
    refine sum_congr rfl fun c _ => ?_
    --> c : Fin (n + 1) → ι;  x✝ : c ∈ univ
    --> ⊢ … = ∑ x, (∏ i, M i ((Fin.consEquiv fun x => ι) (x, c) i.castSucc) ((Fin.consEquiv fun x => ι) (x, c) i.succ)) * N ((Fin.consEquiv fun x => ι) (x, c) (Fin.last (n + 1))) ((Fin.consEquiv fun x => ι) (x, c) 0)
    rw [mul_apply, mul_sum]
    --> ⊢ ∑ i, … * (N (c (Fin.last n)) i * M 0 i (c 0)) = …
    refine sum_congr rfl fun a _ => ?_
    --> a : ι;  x✝ : a ∈ univ
    --> ⊢ … * (N (c (Fin.last n)) a * M 0 a (c 0)) = (∏ i, M i ((Fin.consEquiv fun x => ι) (a, c) i.castSucc) ((Fin.consEquiv fun x => ι) (a, c) i.succ)) * N ((Fin.consEquiv fun x => ι) (a, c) (Fin.last (n + 1))) ((Fin.consEquiv fun x => ι) (a, c) 0)
    simp [Fin.prod_univ_succ]; /-> ⊢ … = (M 0 a (c 0) * ∏ i, M i.succ (c i.castSucc) (c i.succ)) * N (c (Fin.last n)) a -/ ring

lemma cyc_sum (n) (M : Fin (n + 1) → Matrix ι ι ℝ) :
    (List.ofFn M).prod.trace = ∑ c : Fin (n + 1) → ι, ∏ i, M i (c i) (c (i + 1)) := by
  rw [List.ofFn_succ', List.prod_concat, path_sum]
  --> ⊢ ∑ c, (∏ i, M i.castSucc (c i.castSucc) (c i.succ)) * M (Fin.last n) (c (Fin.last n)) (c 0) = ∑ c, ∏ i, M i (c i) (c (i + 1))
  simp [Fin.prod_univ_castSucc]

lemma cyc (n) (M : Matrix ι ι ℝ) : (M ^ (n + 1)).trace = ∑ c : Fin (n + 1) → ι, ∏ i, M (c i) (c (i + 1)) := by
  rw [← cyc_sum n fun _ => M, List.ofFn_const, List.prod_replicate]

/-- Corners 00, 10, 01, 11, then the lower, upper, left and right edges. -/
abbrev Wt (S H : Type) := S → S → S → S → H → H → H → H → ℝ
abbrev MPS (S H A : Type) := S → S → H → Matrix A A ℝ

structure Sym (p : S → S → H → ℝ) (w : Wt S H) : Prop where
  sq : ∀ s t h, p s t h * p s t h = 1
  dg : ∀ a b c e d u l r, w a b c e d u l r = w a c b e l r d u
  mx : ∀ a b c e d u l r, w a b c e d u l r = p a b d * p c e u * w b a e c d u r l

def MSym (p : S → S → H → ℝ) (F : MPS S H A) : Prop := ∀ s t h a b, F s t h a b = p s t h * F t s h b a

def ringM (w : Wt S H) (n : ℕ) : Matrix (Fin (n + 1) → S × H) (Fin (n + 1) → S × H) ℝ := of fun x y =>
  ∑ v : Fin (n + 1) → H, ∏ i, w (x i).1 (x (i + 1)).1 (y i).1 (y (i + 1)).1 (x i).2 (y i).2 (v i) (v (i + 1))

abbrev Gr (a b : ℕ) := Fin (a + 1) × Fin (b + 1)

def amp (w : Wt S H) {a b} (c : Gr a b → S × H × H) : ℝ := ∏ v,
  w (c v).1 (c (v.1 + 1, v.2)).1 (c (v.1, v.2 + 1)).1 (c (v.1 + 1, v.2 + 1)).1
    (c v).2.1 (c (v.1, v.2 + 1)).2.1 (c v).2.2 (c (v.1 + 1, v.2)).2.2

def Z2 (w : Wt S H) (a b : ℕ) : ℝ := ∑ c : Gr a b → S × H × H, amp w c

variable {p : S → S → H → ℝ} {w : Wt S H}

lemma ring_trace (w : Wt S H) (a b) : (ringM w a ^ (b + 1)).trace = Z2 w a b := by
  simp only [cyc, ringM, of_apply, Fintype.prod_sum]
  --> ⊢ ∑ c, ∑ x, ∏ i, ∏ i_1, w (c i i_1).1 (c i (i_1 + 1)).1 (c (i + 1) i_1).1 (c (i + 1) (i_1 + 1)).1 (c i i_1).2 (c (i + 1) i_1).2 (x i i_1) (x i (i_1 + 1)) = Z2 w a b
  rw [← Fintype.sum_prod_type']
  --> ⊢ ∑ x, ∏ i, ∏ i_1, w (x.1 i i_1).1 (x.1 i (i_1 + 1)).1 (x.1 (i + 1) i_1).1 (x.1 (i + 1) (i_1 + 1)).1 (x.1 i i_1).2 (x.1 (i + 1) i_1).2 (x.2 i i_1) (x.2 i (i_1 + 1)) = Z2 w a b
  refine Fintype.sum_equiv ⟨fun c v => ((c.1 v.2 v.1).1, (c.1 v.2 v.1).2, c.2 v.2 v.1),
    fun c => (fun j i => ((c (i, j)).1, (c (i, j)).2.1), fun j i => (c (i, j)).2.2),
    fun _ => rfl, fun _ => rfl⟩ _ _ fun c => ?_
  --> c : (Fin (b + 1) → Fin (a + 1) → S × H) × (Fin (b + 1) → Fin (a + 1) → H)
  --> ⊢ ∏ i, ∏ i_1, w (c.1 i i_1).1 (c.1 i (i_1 + 1)).1 (c.1 (i + 1) i_1).1 (c.1 (i + 1) (i_1 + 1)).1 (c.1 i i_1).2 (c.1 (i + 1) i_1).2 (c.2 i i_1) (c.2 i (i_1 + 1)) = amp w ({ toFun := fun c v => ((c.1 v.2 v.1).1, (c.1 v.2 v.1).2, c.2 v.2 v.1), invFun := fun c => (fun j i => ((c (i, j)).1, (c (i, j)).2.1), fun j i => (c (i, j)).2.2), left_inv := ⋯, right_inv := ⋯ } c)
  rw [amp, Fintype.prod_prod_type_right]; rfl

lemma Sym.swap (h : Sym p w) (a b) : Z2 w a b = Z2 w b a :=
  Fintype.sum_equiv ⟨fun c v => ((c v.swap).1, (c v.swap).2.swap), fun c v => ((c v.swap).1, (c v.swap).2.swap),
    fun _ => rfl, fun _ => rfl⟩ _ _ fun _ => Fintype.prod_equiv (Equiv.prodComm _ _) _ _ fun _ => h.dg ..

lemma Sym.ring (h : Sym p w) (a) : (ringM w a).IsSymm := by
  refine IsSymm.ext fun x y => sum_congr rfl fun v _ => ?_
  --> x y : Fin (a + 1) → S × H;  v : Fin (a + 1) → H;  x✝ : v ∈ univ
  --> ⊢ ∏ i, w (y i).1 (y (i + 1)).1 (x i).1 (x (i + 1)).1 (y i).2 (x i).2 (v i) (v (i + 1)) = ∏ i, w (x i).1 (x (i + 1)).1 (y i).1 (y (i + 1)).1 (x i).2 (y i).2 (v i) (v (i + 1))
  rw [prod_congr rfl fun i _ => by rw [h.dg, h.mx, h.dg], prod_mul_distrib, prod_mul_distrib]
  --> ⊢ ((∏ x_1, p (y x_1).1 (x x_1).1 (v x_1)) * ∏ x_1, p (y (x_1 + 1)).1 (x (x_1 + 1)).1 (v (x_1 + 1))) * ∏ x_1, w (x x_1).1 (x (x_1 + 1)).1 (y x_1).1 (y (x_1 + 1)).1 (x x_1).2 (y x_1).2 (v x_1) (v (x_1 + 1)) = …
  have := Equiv.prod_comp (Equiv.addRight (1 : Fin (a + 1))) fun i => p (y i).1 (x i).1 (v i)
  --> this : ∏ i, p (y ((Equiv.addRight 1) i)).1 (x ((Equiv.addRight 1) i)).1 (v ((Equiv.addRight 1) i)) = ∏ i, p (y i).1 (x i).1 (v i)
  simp only [Equiv.coe_addRight] at this
  --> this : ∏ i, p (y (i + 1)).1 (x (i + 1)).1 (v (i + 1)) = ∏ i, p (y i).1 (x i).1 (v i)
  rw [this, ← prod_mul_distrib]; /-> ⊢ (∏ x_1, p (y x_1).1 (x x_1).1 (v x_1) * p (y x_1).1 (x x_1).1 (v x_1)) * … = … -/ simp [h.sq]

def ringV (F : MPS S H A) (n : ℕ) (x : Fin (n + 1) → S × H) : ℝ :=
  ∑ v : Fin (n + 1) → A, ∏ i, F (x i).1 (x (i + 1)).1 (x i).2 (v i) (v (i + 1))

def pairM (X : MPS S G A) (Y : MPS S G B) : Matrix (S × A × B) (S × A × B) ℝ := of fun x y =>
  ∑ h, X x.1 y.1 h x.2.1 y.2.1 * Y x.1 y.1 h x.2.2 y.2.2

def app (w : Wt S H) (F : MPS S H A) : MPS S H (S × A × H) := fun c e u => of fun x y =>
  ∑ d, F x.1 y.1 d x.2.1 y.2.1 * w x.1 y.1 c e d u x.2.2 y.2.2

lemma ringV_dot (X : MPS S H A) (Y : MPS S H B) (n) : ringV X n ⬝ᵥ ringV Y n = (pairM X Y ^ (n + 1)).trace := by
  simp only [cyc, pairM, of_apply, Fintype.prod_sum, dotProduct, ringV, sum_fun_prod, sum_mul_sum, prod_mul_distrib]
  --> ⊢ ∑ x, ∑ x_1, ∑ x_2, ∑ x_3, (∏ x_4, X (x x_4) (x (x_4 + 1)) (x_1 x_4) (x_2 x_4) (x_2 (x_4 + 1))) * ∏ x_4, Y (x x_4) (x (x_4 + 1)) (x_1 x_4) (x_3 x_4) (x_3 (x_4 + 1)) = ∑ x, ∑ x_1, ∑ x_2, ∑ x_3, (∏ x_4, X (x x_4) (x (x_4 + 1)) (x_3 x_4) (x_1 x_4) (x_1 (x_4 + 1))) * ∏ x_4, Y (x x_4) (x (x_4 + 1)) (x_3 x_4) (x_2 x_4) (x_2 (x_4 + 1))
  exact sum_congr rfl fun _ _ => sum_comm.trans (sum_congr rfl fun _ _ => sum_comm)

lemma ringV_app (h : Sym p w) (F : MPS S H A) (n) : ringM w n *ᵥ ringV F n = ringV (app w F) n := by
  rw [← vecMul_transpose, h.ring n]
  --> ⊢ ringV F n ᵥ* ringM w n = ringV (app w F) n
  ext y
  --> y : Fin (n + 1) → S × H  ⊢ (ringV F n ᵥ* ringM w n) y = ringV (app w F) n y
  simp only [vecMul, ringM, app, of_apply, Fintype.prod_sum, dotProduct, ringV, sum_fun_prod, sum_mul_sum, prod_mul_distrib]
  --> ⊢ ∑ x, ∑ x_1, ∑ x_2, ∑ x_3, (∏ x_4, F (x x_4) (x (x_4 + 1)) (x_1 x_4) (x_2 x_4) (x_2 (x_4 + 1))) * ∏ x_4, w (x x_4) (x (x_4 + 1)) (y x_4).1 (y (x_4 + 1)).1 (x_1 x_4) (y x_4).2 (x_3 x_4) (x_3 (x_4 + 1)) = ∑ x, ∑ x_1, ∑ x_2, ∑ x_3, (∏ x_4, F (x x_4) (x (x_4 + 1)) (x_3 x_4) (x_1 x_4) (x_1 (x_4 + 1))) * ∏ x_4, w (x x_4) (x (x_4 + 1)) (y x_4).1 (y (x_4 + 1)).1 (x_3 x_4) (y x_4).2 (x_2 x_4) (x_2 (x_4 + 1))
  exact sum_congr rfl fun _ _ => sum_comm.trans (sum_congr rfl fun _ _ => sum_comm)

lemma Sym.app (h : Sym p w) {F : MPS S H A} (hF : MSym p F) : MSym p (app w F) := by
  intro c e u x y
  --> c e : S;  u : H;  x y : S × A × H  ⊢ HC.app w F c e u x y = p c e u * HC.app w F e c u y x
  simp only [HC.app, of_apply, mul_sum]
  --> ⊢ ∑ d, F x.1 y.1 d x.2.1 y.2.1 * w x.1 y.1 c e d u x.2.2 y.2.2 = ∑ i, p c e u * (F y.1 x.1 i y.2.1 x.2.1 * w y.1 x.1 e c i u y.2.2 x.2.2)
  refine sum_congr rfl fun d _ => ?_
  --> d : H;  x✝ : d ∈ univ  ⊢ … = p c e u * (F y.1 x.1 d y.2.1 x.2.1 * w y.1 x.1 e c d u y.2.2 x.2.2)
  rw [hF, h.mx]; have := h.sq x.1 y.1 d; /-> this : p x.1 y.1 d * p x.1 y.1 d = 1  ⊢ p x.1 y.1 d * F y.1 x.1 d y.2.1 x.2.1 * (p x.1 y.1 d * p c e u * w y.1 x.1 e c d u y.2.2 x.2.2) = … -/ grind

lemma Sym.pair (h : Sym p w) {X : MPS S H A} {Y : MPS S H B} (hX : MSym p X) (hY : MSym p Y) :
    (pairM X Y).IsSymm := by
  refine IsSymm.ext fun y x => sum_congr rfl fun d _ => ?_
  --> y x : S × A × B;  d : H;  x✝ : d ∈ univ
  --> ⊢ X x.1 y.1 d x.2.1 y.2.1 * Y x.1 y.1 d x.2.2 y.2.2 = X y.1 x.1 d y.2.1 x.2.1 * Y y.1 x.1 d y.2.2 x.2.2
  rw [hX, hY]; have := h.sq x.1 y.1 d; /-> this : p x.1 y.1 d * p x.1 y.1 d = 1  ⊢ p x.1 y.1 d * X y.1 x.1 d y.2.1 x.2.1 * (p x.1 y.1 d * Y y.1 x.1 d y.2.2 x.2.2) = … -/ grind

def two (X : MPS S H A) : MPS S (S × H × H) A := fun s t g => X s g.1 g.2.1 * X g.1 t g.2.2

lemma pair_two (X : MPS S H A) (Y : MPS S H B) : pairM X Y * pairM X Y = pairM (two X) (two Y) := by
  ext x y
  --> x y : S × A × B  ⊢ (pairM X Y * pairM X Y) x y = pairM (two X) (two Y) x y
  simp only [pairM, two, mul_apply, of_apply, sum_mul_sum, ← Fintype.sum_prod_type']
  --> ⊢ ∑ x_1, X x.1 x_1.1.1 x_1.2.1 x.2.1 x_1.1.2.1 * Y x.1 x_1.1.1 x_1.2.1 x.2.2 x_1.1.2.2 * (X x_1.1.1 y.1 x_1.2.2 x_1.1.2.1 y.2.1 * Y x_1.1.1 y.1 x_1.2.2 x_1.1.2.2 y.2.2) = ∑ x_1, X x.1 x_1.1.1 x_1.1.2.1 x.2.1 x_1.2.1 * X x_1.1.1 y.1 x_1.1.2.2 x_1.2.1 y.2.1 * (Y x.1 x_1.1.1 x_1.1.2.1 x.2.2 x_1.2.2 * Y x_1.1.1 y.1 x_1.1.2.2 x_1.2.2 y.2.2)
  exact Fintype.sum_equiv ⟨fun c => ((c.1.1, c.2), c.1.2), fun c => ((c.1.1, c.2), c.1.2), fun _ => rfl, fun _ => rfl⟩
    _ _ fun _ => by dsimp; /-> x✝ : (S × A × B) × H × H  ⊢ X x.1 x✝.1.1 x✝.2.1 x.2.1 x✝.1.2.1 * Y x.1 x✝.1.1 x✝.2.1 x.2.2 x✝.1.2.2 * (X x✝.1.1 y.1 x✝.2.2 x✝.1.2.1 y.2.1 * Y x✝.1.1 y.1 x✝.2.2 x✝.1.2.2 y.2.2) = X x.1 x✝.1.1 x✝.2.1 x.2.1 x✝.1.2.1 * X x✝.1.1 y.1 x✝.2.2 x✝.1.2.1 y.2.1 * (Y x.1 x✝.1.1 x✝.2.1 x.2.2 x✝.1.2.2 * Y x✝.1.1 y.1 x✝.2.2 x✝.1.2.2 y.2.2) -/ ring

lemma pair_sq (X : MPS S G A) : (pairM X X * pairM X X).trace =
    ∑ s, ∑ t, ∑ g, ∑ h, (∑ c : A × A, X s t g c.1 c.2 * X t s h c.2 c.1) ^ 2 := by
  simp only [trace, diag_apply, sq, pairM, mul_apply, of_apply, sum_mul_sum, ← Fintype.sum_prod_type']
  --> ⊢ ∑ x, X x.1.1 x.2.1.1 x.2.2.1 x.1.2.1 x.2.1.2.1 * X x.1.1 x.2.1.1 x.2.2.1 x.1.2.2 x.2.1.2.2 * (X x.2.1.1 x.1.1 x.2.2.2 x.2.1.2.1 x.1.2.1 * X x.2.1.1 x.1.1 x.2.2.2 x.2.1.2.2 x.1.2.2) = ∑ x, X x.1 x.2.1 x.2.2.1 x.2.2.2.2.1.1 x.2.2.2.2.1.2 * X x.2.1 x.1 x.2.2.2.1 x.2.2.2.2.1.2 x.2.2.2.2.1.1 * (X x.1 x.2.1 x.2.2.1 x.2.2.2.2.2.1 x.2.2.2.2.2.2 * X x.2.1 x.1 x.2.2.2.1 x.2.2.2.2.2.2 x.2.2.2.2.2.1)
  let e : (S × A × A) × (S × A × A) × G × G ≃ S × S × G × G × (A × A) × A × A :=
    ⟨fun c => (c.1.1, c.2.1.1, c.2.2.1, c.2.2.2, (c.1.2.1, c.2.1.2.1), c.1.2.2, c.2.1.2.2),
    fun c => ((c.1, c.2.2.2.2.1.1, c.2.2.2.2.2.1), (c.2.1, c.2.2.2.2.1.2, c.2.2.2.2.2.2), c.2.2.1, c.2.2.2.1),
    fun _ => rfl, fun _ => rfl⟩
  refine Fintype.sum_equiv e _ _ fun _ => ?_
  --> x✝ : (S × A × A) × (S × A × A) × G × G  ⊢ (long)
  exact mul_mul_mul_comm ..

def Con (U : Matrix ι κ ℝ) : Prop := ∀ v, U *ᵥ v ⬝ᵥ U *ᵥ v ≤ v ⬝ᵥ v

lemma Con.one : Con (1 : Matrix ι ι ℝ) := by simp [Con]

lemma Con.mul {U : Matrix ι κ ℝ} {W : Matrix κ A ℝ} (h : Con U) (g : Con W) : Con (U * W) := fun v => by
  --> ⊢ (U * W) *ᵥ v ⬝ᵥ (U * W) *ᵥ v ≤ v ⬝ᵥ v
  rw [← mulVec_mulVec]; /-> ⊢ U *ᵥ W *ᵥ v ⬝ᵥ U *ᵥ W *ᵥ v ≤ v ⬝ᵥ v -/ exact (h _).trans (g _)

lemma Con.tr {U : Matrix ι κ ℝ} (h : Con U) : Con Uᵀ := fun v => by
  --> ⊢ Uᵀ *ᵥ v ⬝ᵥ Uᵀ *ᵥ v ≤ v ⬝ᵥ v
  have := dot_amgm v (U *ᵥ Uᵀ *ᵥ v) 1
  --> this : 2 * 1 * v ⬝ᵥ U *ᵥ Uᵀ *ᵥ v ≤ v ⬝ᵥ v + 1 ^ 2 * U *ᵥ Uᵀ *ᵥ v ⬝ᵥ U *ᵥ Uᵀ *ᵥ v
  rw [dotProduct_mulVec v, ← mulVec_transpose] at this
  --> this : 2 * 1 * Uᵀ *ᵥ v ⬝ᵥ Uᵀ *ᵥ v ≤ v ⬝ᵥ v + 1 ^ 2 * U *ᵥ Uᵀ *ᵥ v ⬝ᵥ U *ᵥ Uᵀ *ᵥ v
  linarith [h (Uᵀ *ᵥ v)]

def kr (U : Matrix A A' ℝ) (W : Matrix B B' ℝ) : Matrix (A × B) (A' × B') ℝ := of fun x y => U x.1 y.1 * W x.2 y.2

lemma kr_mul (U : Matrix A A' ℝ) (X : Matrix A' ι ℝ) (W : Matrix B B' ℝ) (Y : Matrix B' κ ℝ) :
    kr (U * X) (W * Y) = kr U W * kr X Y := by
  ext x y
  --> x : A × B;  y : ι × κ  ⊢ kr (U * X) (W * Y) x y = (kr U W * kr X Y) x y
  simp only [kr, mul_apply, of_apply, sum_mul_sum, Fintype.sum_prod_type]
  --> ⊢ ∑ i, ∑ j, U x.1 i * X i y.1 * (W x.2 j * Y j y.2) = ∑ x_1, ∑ x_2, U x.1 x_1 * W x.2 x_2 * (X x_1 y.1 * Y x_2 y.2)
  exact sum_congr rfl fun _ _ => sum_congr rfl fun _ _ => by ring

lemma kr_conj (U U' : Matrix A A' ℝ) (W W' : Matrix B B' ℝ) (X : G → Matrix A A ℝ) (Y : G → Matrix B B ℝ) :
    (kr U W)ᵀ * (∑ h, kr (X h) (Y h)) * kr U' W' = ∑ h, kr (Uᵀ * X h * U') (Wᵀ * Y h * W') := by
  rw [Matrix.mul_sum, Matrix.sum_mul]
  --> ⊢ ∑ a, (kr U W)ᵀ * kr (X a) (Y a) * kr U' W' = ∑ h, kr (Uᵀ * X h * U') (Wᵀ * Y h * W')
  refine sum_congr rfl fun h _ => ?_
  --> h : G;  x✝ : h ∈ univ  ⊢ (kr U W)ᵀ * kr (X h) (Y h) * kr U' W' = kr (Uᵀ * X h * U') (Wᵀ * Y h * W')
  rw [kr_mul, kr_mul]; /-> ⊢ (kr U W)ᵀ * kr (X h) (Y h) * kr U' W' = kr Uᵀ Wᵀ * kr (X h) (Y h) * kr U' W' -/ congr 2

lemma Con.kr {U : Matrix A A' ℝ} {W : Matrix B B' ℝ} (h : Con U) (g : Con W) : Con (kr U W) := fun v => by
  --> ⊢ HC.kr U W *ᵥ v ⬝ᵥ HC.kr U W *ᵥ v ≤ v ⬝ᵥ v
  have h1 := sum_le_sum (s := univ) fun b _ => h fun a => (W *ᵥ fun b => v (a, b)) b
  --> h1 : (∑ i, (U *ᵥ fun a => (W *ᵥ fun b => v (a, b)) i) ⬝ᵥ U *ᵥ fun a => (W *ᵥ fun b => v (a, b)) i) ≤ ∑ i, (fun a => (W *ᵥ fun b => v (a, b)) i) ⬝ᵥ fun a => (W *ᵥ fun b => v (a, b)) i
  have h2 := sum_le_sum (s := univ) fun a _ => g fun b => v (a, b)
  --> h2 : (∑ i, (W *ᵥ fun b => v (i, b)) ⬝ᵥ W *ᵥ fun b => v (i, b)) ≤ ∑ i, (fun b => v (i, b)) ⬝ᵥ fun b => v (i, b)
  refine le_trans (le_of_eq ?_) (h1.trans (sum_comm.trans_le (h2.trans_eq (Fintype.sum_prod_type fun x => v x * v x).symm)))
  --> ⊢ HC.kr U W *ᵥ v ⬝ᵥ HC.kr U W *ᵥ v = ∑ i, (U *ᵥ fun a => (W *ᵥ fun b => v (a, b)) i) ⬝ᵥ U *ᵥ fun a => (W *ᵥ fun b => v (a, b)) i
  rw [dotProduct, Fintype.sum_prod_type_right]
  --> ⊢ ∑ y, ∑ x, (HC.kr U W *ᵥ v) (x, y) * (HC.kr U W *ᵥ v) (x, y) = …
  simp only [mulVec, dotProduct, HC.kr, of_apply, Fintype.sum_prod_type, mul_assoc, ← mul_sum _ _ (U _ _)]

/-- Blocks with disjoint supports, side by side. -/
def side (U : S → Matrix ι κ ℝ) : Matrix ι (S × κ) ℝ := of fun x y => U y.1 x y.2

lemma Con.side {U : S → Matrix ι κ ℝ} (h : ∀ s, Con (U s)) (f : ι → S) (hf : ∀ s x k, s ≠ f x → U s x k = 0) :
    Con (side U) := fun v => by
  --> ⊢ HC.side U *ᵥ v ⬝ᵥ HC.side U *ᵥ v ≤ v ⬝ᵥ v
  refine le_trans (le_of_eq ?_) ((sum_le_sum (s := univ) fun s _ => h s fun k => v (s, k)).trans_eq
    (Fintype.sum_prod_type fun x => v x * v x).symm)
  --> ⊢ HC.side U *ᵥ v ⬝ᵥ HC.side U *ᵥ v = ∑ i, (U i *ᵥ fun k => v (i, k)) ⬝ᵥ U i *ᵥ fun k => v (i, k)
  refine Eq.trans (sum_congr rfl fun x _ => ?_) sum_comm
  --> x : ι;  x✝ : x ∈ univ
  --> ⊢ (HC.side U *ᵥ v) x * (HC.side U *ᵥ v) x = ∑ y, (U y *ᵥ fun k => v (y, k)) x * (U y *ᵥ fun k => v (y, k)) x
  simp only [mulVec, dotProduct, HC.side, of_apply, Fintype.sum_prod_type]
  --> ⊢ (∑ x_1, ∑ x_2, U x_1 x x_2 * v (x_1, x_2)) * ∑ x_1, ∑ x_2, U x_1 x x_2 * v (x_1, x_2) = ∑ x_1, (∑ x_2, U x_1 x x_2 * v (x_1, x_2)) * ∑ x_2, U x_1 x x_2 * v (x_1, x_2)
  rw [Fintype.sum_eq_single (f x), Fintype.sum_eq_single (f x)] <;> intro s hs <;> simp [hf s x _ hs]

def bd (U : S → Matrix ι κ ℝ) : Matrix (S × ι) (S × κ) ℝ := of fun x y => if x.1 = y.1 then U x.1 x.2 y.2 else 0

lemma Con.bd {U : S → Matrix ι κ ℝ} (h : ∀ s, Con (U s)) : Con (bd U) := fun v => by
  --> ⊢ HC.bd U *ᵥ v ⬝ᵥ HC.bd U *ᵥ v ≤ v ⬝ᵥ v
  simpa [HC.bd, mulVec, dotProduct, Fintype.sum_prod_type] using sum_le_sum (s := univ) fun s _ => h s fun k => v (s, k)

def cj (U : S → Matrix A A' ℝ) (X : MPS S G A) : MPS S G A' := fun s t h => (U s)ᵀ * X s t h * U t

lemma pair_cj (U : S → Matrix A A' ℝ) (W : S → Matrix B B' ℝ) (X : MPS S G A) (Y : MPS S G B) :
    pairM (cj U X) (cj W Y) = (bd fun s => kr (U s) (W s))ᵀ * pairM X Y * bd fun s => kr (U s) (W s) := by
  ext ⟨s, x⟩ ⟨t, y⟩
  --> s : S;  x : A' × B';  t : S;  y : A' × B'
  --> ⊢ pairM (cj U X) (cj W Y) (s, x) (t, y) = (… * bd fun s => kr (U s) (W s)) (s, x) (t, y)
  have := congrFun₂ (kr_conj (U s) (U t) (W s) (W t) (X s t) (Y s t)) x y
  --> this : (((kr (U s) (W s))ᵀ * ∑ h, kr (X s t h) (Y s t h)) * kr (U t) (W t)) x y = (∑ h, kr ((U s)ᵀ * X s t h * U t) ((W s)ᵀ * Y s t h * W t)) x y
  refine ((Matrix.sum_apply ..).symm.trans this.symm).trans ?_
  --> ⊢ (((kr (U s) (W s))ᵀ * ∑ h, kr (X s t h) (Y s t h)) * kr (U t) (W t)) x y = …
  simp [mul_apply, bd, Fintype.sum_prod_type, pairM, Matrix.sum_apply, kr]

def Dom (N : Matrix κ κ ℝ) (M : Matrix ι ι ℝ) : Prop := ∃ U : Matrix ι κ ℝ, Con U ∧ N = Uᵀ * M * U

def Dom2 (N N2 : Matrix κ κ ℝ) (M : Matrix ι ι ℝ) : Prop :=
  ∃ U : Matrix ι κ ℝ, Con U ∧ N = Uᵀ * M * U ∧ N2 = Uᵀ * (M * M) * U

lemma exists_sub {f : A → κ} (hf : f.Injective) {U : Matrix ι κ ℝ} (h : Con U) : ∃ W : Matrix ι A ℝ, Con W ∧
    ∀ M : Matrix ι ι ℝ, (Uᵀ * M * U).submatrix f f = Wᵀ * M * W := by
  refine ⟨(Uᵀ.submatrix f id)ᵀ, Con.tr fun v => le_trans ?_ (h.tr v), fun M => rfl⟩
  --> v : ι → ℝ  ⊢ Uᵀ.submatrix f id *ᵥ v ⬝ᵥ Uᵀ.submatrix f id *ᵥ v ≤ Uᵀ *ᵥ v ⬝ᵥ Uᵀ *ᵥ v
  exact (sum_map univ ⟨f, hf⟩ fun k => (Uᵀ *ᵥ v) k * (Uᵀ *ᵥ v) k).ge.trans
    (sum_le_univ_sum_of_nonneg fun _ => mul_self_nonneg _)

lemma Dom.sub {N : Matrix κ κ ℝ} {M : Matrix ι ι ℝ} (h : Dom N M) {f : A → κ} (hf : f.Injective) :
    Dom (N.submatrix f f) M := by
  obtain ⟨U, h, rfl⟩ := h
  --> U : Matrix ι κ ℝ;  h : Con U  ⊢ Dom ((Uᵀ * M * U).submatrix f f) M
  obtain ⟨W, h1, h2⟩ := exists_sub hf h
  --> W : Matrix ι A ℝ;  h1 : Con W;  h2 : ∀ (M : Matrix ι ι ℝ), (Uᵀ * M * U).submatrix f f = Wᵀ * M * W
  exact ⟨W, h1, h2 _⟩

lemma Dom2.sub {N N2 : Matrix κ κ ℝ} {M : Matrix ι ι ℝ} (h : Dom2 N N2 M) {f : A → κ} (hf : f.Injective) :
    Dom2 (N.submatrix f f) (N2.submatrix f f) M := by
  obtain ⟨U, h, rfl, rfl⟩ := h
  --> U : Matrix ι κ ℝ;  h : Con U
  --> ⊢ Dom2 ((Uᵀ * M * U).submatrix f f) ((Uᵀ * (M * M) * U).submatrix f f) M
  obtain ⟨W, h1, h2⟩ := exists_sub hf h
  --> W : Matrix ι A ℝ;  h1 : Con W;  h2 : ∀ (M : Matrix ι ι ℝ), (Uᵀ * M * U).submatrix f f = Wᵀ * M * W
  exact ⟨W, h1, h2 _, h2 _⟩

lemma dom_pair {U : S → Matrix A A' ℝ} {W : S → Matrix B B' ℝ} (h : ∀ s, Con (U s)) (g : ∀ s, Con (W s))
    (X : MPS S H A) (Y : MPS S H B) :
    Dom2 (pairM (cj U X) (cj W Y)) (pairM (cj U (two X)) (cj W (two Y))) (pairM X Y) :=
  ⟨_, Con.bd fun s => (h s).kr (g s), pair_cj .., by rw [pair_two, pair_cj]⟩

def siteM (w : Wt S H) (x y : S × H) : Matrix (S × S × H) (S × S × H) ℝ := of fun u v =>
  if x.1 = u.1 then if y.1 = u.2.1 then w u.1 v.1 u.2.1 v.2.1 x.2 y.2 u.2.2 v.2.2 else 0 else 0

def pathM (w : Wt S H) (n : ℕ) (u v : S × S × H) : Matrix (Fin n → S × H) (Fin n → S × H) ℝ :=
  of fun x y => (List.ofFn fun i => siteM w (x i) (y i)).prod u v

/-- `X` is a compression of a row of `n` cells, with open ends. -/
def Seg (w : Wt S H) (n : ℕ) (X : S → S → H → MPS S H A) : Prop :=
  ∃ (U : S → S → Matrix (Fin n → S × H) A ℝ) (f : (Fin n → S × H) → S), (∀ s e, Con (U s e)) ∧
    (∀ e s x k, s ≠ f x → U s e x k = 0) ∧ (∀ s t a b l e f r,
      (U s e)ᵀ * pathM w n (a, b, l) (e, f, r) * U t f = if s = a then if t = b then X s t l e f r else 0 else 0) ∧
    ∀ u v x y, f x ≠ u.1 ∨ f y ≠ u.2.1 → pathM w n u v x y = 0

def site (w : Wt S H) : S → S → H → MPS S H H := fun s t l e f r => of fun d u => w s t e f l r d u

lemma Sym.seg (h : Sym p w) : Seg w 1 (site w) := by
  have e := fun f : _ → ℝ => ((Equiv.funUnique (Fin 1) (S × H)).symm.sum_comp f).symm
  --> e : ∀ (f : (Fin 1 → S × H) → ℝ), ∑ i, f i = ∑ i, f ((Equiv.funUnique (Fin 1) (S × H)).symm i)
  refine ⟨fun s _ => of fun x k => if (x 0).1 = s then if (x 0).2 = k then 1 else 0 else 0, fun x => (x 0).1,
    fun s _ v => ?_, fun _ s x k h => if_neg h.symm, fun s t a b l _ f r => ?_,
    fun u v x y h => by rcases h with h | h <;> simp [pathM, siteM, h]⟩
  --> s x✝ : S;  v : H → ℝ
  --> ⊢ (fun s x => of fun x k => if (x 0).1 = s then if (x 0).2 = k then 1 else 0 else 0) s x✝ *ᵥ v ⬝ᵥ (fun s x => of fun x k => if (x 0).1 = s then if (x 0).2 = k then 1 else 0 else 0) s x✝ *ᵥ v ≤ v ⬝ᵥ v
  · simp [dotProduct, mulVec, e, Fintype.sum_prod_type]
  --> s t a b : S;  l : H;  x✝ f : S;  r : H
  --> ⊢ ((fun s x => of fun x k => if (x 0).1 = s then if (x 0).2 = k then 1 else 0 else 0) s x✝)ᵀ * pathM w 1 (a, b, l) (x✝, f, r) * (fun s x => of fun x k => if (x 0).1 = s then if (x 0).2 = k then 1 else 0 else 0) t f = if s = a then if t = b then site w s t l x✝ f r else 0 else 0
  · ext d u
    --> d u : H  ⊢ (… * …) d u = (if s = a then … else 0) d u
    simp only [mul_apply, transpose_apply, of_apply]
    --> ⊢ (∑ j, (∑ j_1, (if (j_1 0).1 = s then if (j_1 0).2 = d then 1 else 0 else 0) * pathM w 1 (a, b, l) (x✝, f, r) j_1 j) * if (j 0).1 = t then if (j 0).2 = u then 1 else 0 else 0) = …
    have e1 : ∀ (x : Fin 1 → S × H) s d, (if (x 0).1 = s then if (x 0).2 = d then (1 : ℝ) else 0 else 0) =
        if x = fun _ => (s, d) then 1 else 0 := fun x s d => by simp [funext_iff, Prod.ext_iff, ite_and]
    --> e1 : ∀ (x : Fin 1 → S × H) (s : S) (d : H), (if (x 0).1 = s then if (x 0).2 = d then 1 else 0 else 0) = if x = fun x => (s, d) then 1 else 0
    simp only [e1, ite_mul, mul_ite, one_mul, mul_one, zero_mul, mul_zero, sum_ite_eq', mem_univ, if_true]
    --> ⊢ (pathM w 1 (a, b, l) (x✝, f, r) (fun x => (s, d)) fun x => (t, u)) = …
    by_cases h1 : s = a <;> by_cases h2 : t = b <;> simp [pathM, siteM, site, h.dg a b, h1, h2]

lemma Con.rows {U : Matrix ι κ ℝ} (h : Con U) (e : A ≃ ι) : Con (U.submatrix e id) := fun v =>
  (e.sum_comp fun i => (U *ᵥ v) i * (U *ᵥ v) i).trans_le (h v)

lemma Seg.merge {n m} {X : S → S → H → MPS S H A} {Y : S → S → H → MPS S H B} (h : Seg w n X) (g : Seg w m Y) :
    Seg w (n + m) fun s t l e f r => pairM (X s t l) fun a b h => Y a b h e f r := by
  obtain ⟨U, f, h1, h2, h3, h4⟩ := h
  --> U : S → S → Matrix (Fin n → S × H) A ℝ;  f : (Fin n → S × H) → S;  h1 : ∀ (s e : S), Con (U s e)
  --> h2 : ∀ (e s : S) (x : Fin n → S × H) (k : A), s ≠ f x → U s e x k = 0
  --> h3 : ∀ (s t a b : S) (l : H) (e f : S) (r : H), (U s e)ᵀ * pathM w n (a, b, l) (e, f, r) * U t f = if s = a then if t = b then X s t l e f r else 0 else 0
  --> h4 : ∀ (u v : S × S × H) (x y : Fin n → S × H), f x ≠ u.1 ∨ f y ≠ u.2.1 → pathM w n u v x y = 0
  obtain ⟨W, f', g1, g2, g3, -⟩ := g
  --> W : S → S → Matrix (Fin m → S × H) B ℝ;  f' : (Fin m → S × H) → S;  g1 : ∀ (s e : S), Con (W s e)
  --> g2 : ∀ (e s : S) (x : Fin m → S × H) (k : B), s ≠ f' x → W s e x k = 0
  --> g3 : ∀ (s t a b : S) (l : H) (e f : S) (r : H), (W s e)ᵀ * pathM w m (a, b, l) (e, f, r) * W t f = if s = a then if t = b then Y s t l e f r else 0 else 0
  have e1 : ∀ u u', pathM w (n + m) u u' = (∑ v, kr (pathM w n u v) (pathM w m v u')).submatrix
      (Fin.appendEquiv n m).symm (Fin.appendEquiv n m).symm := fun _ _ => by
    --> x✝¹ x✝ : S × S × H
    --> ⊢ pathM w (n + m) x✝¹ x✝ = (∑ v, kr (pathM w n x✝¹ v) (pathM w m v x✝)).submatrix ⇑(Fin.appendEquiv n m).symm ⇑(Fin.appendEquiv n m).symm
    ext x y
    --> x y : Fin (n + m) → S × H
    --> ⊢ pathM w (n + m) x✝¹ x✝ x y = … (⇑(Fin.appendEquiv n m).symm) (⇑(Fin.appendEquiv n m).symm) x y
    simp only [pathM, of_apply, List.ofFn_add, List.prod_append, mul_apply, submatrix_apply, Matrix.sum_apply]; /-> ⊢ ∑ j, (List.ofFn fun i => siteM w (x (Fin.castLE ⋯ i)) (y (Fin.castLE ⋯ i))).prod x✝¹ j * (List.ofFn fun i => siteM w (x (Fin.natAdd n i)) (y (Fin.natAdd n i))).prod j x✝ = ∑ c, kr (of fun x y => (List.ofFn fun i => siteM w (x i) (y i)).prod x✝¹ c) (of fun x y => (List.ofFn fun i => siteM w (x i) (y i)).prod c x✝) ((Fin.appendEquiv n m).symm x) ((Fin.appendEquiv n m).symm y) -/ rfl
  refine ⟨fun s e => (side fun a => kr (U s a) (W a e)).submatrix (Fin.appendEquiv n m).symm id,
    fun x => f ((Fin.appendEquiv n m).symm x).1,
    fun s e => (Con.side (fun a => (h1 _ _).kr (g1 _ _)) (fun x => f' x.2) fun a x k h => by simp [kr, g2 _ _ _ _ h]).rows _,
    fun e s x k h => mul_eq_zero_of_left (h2 _ _ _ _ h) _, fun s t a b l e f r => ?_, fun u v x y h => by
      --> u v : S × S × H;  x y : Fin (n + m) → S × H
      --> h : (fun x => f ((Fin.appendEquiv n m).symm x).1) x ≠ u.1 ∨ (fun x => f ((Fin.appendEquiv n m).symm x).1) y ≠ u.2.1
      --> ⊢ pathM w (n + m) u v x y = 0
      rw [e1, submatrix_apply, Matrix.sum_apply]; /-> ⊢ ∑ c, kr (pathM w n u c) (pathM w m c v) ((Fin.appendEquiv n m).symm x) ((Fin.appendEquiv n m).symm y) = 0 -/ exact sum_eq_zero fun _ _ => mul_eq_zero_of_left (h4 _ _ _ _ h) _⟩
  --> h2 : ∀ (e s : S) (x : Fin n → S × H) (k : A), s ≠ f✝ x → U s e x k = 0
  --> h4 : ∀ (u v : S × S × H) (x y : Fin n → S × H), f✝ x ≠ u.1 ∨ f✝ y ≠ u.2.1 → pathM w n u v x y = 0
  --> s t a b : S;  l : H;  e f : S;  r : H
  --> ⊢ ((fun s e => (side fun a => kr (U s a) (W a e)).submatrix (⇑(Fin.appendEquiv n m).symm) id) s e)ᵀ * pathM w (n + m) (a, b, l) (e, f, r) * (fun s e => (side fun a => kr (U s a) (W a e)).submatrix (⇑(Fin.appendEquiv n m).symm) id) t f = if s = a then if t = b then (fun s t l e f r => …) s t l e f r else 0 else 0
  simp only [e1, transpose_submatrix, submatrix_mul_equiv]
  --> ⊢ (((side fun a => kr (U s a) (W a e))ᵀ * ∑ v, kr (pathM w n (a, b, l) v) (pathM w m v (e, f, r))) * side fun a => kr (U t a) (W a f)).submatrix id id = if s = a then if t = b then … else 0 else 0
  ext ⟨c, x⟩ ⟨d, y⟩
  --> c : S;  x : A × B;  d : S;  y : A × B
  --> ⊢ … id id (c, x) (d, y) = (if s = a then … else 0) (c, x) (d, y)
  refine (congrFun₂ (kr_conj (U s c) (U t d) (W c e) (W d f) _ _) x y).trans ?_
  --> ⊢ (∑ h, kr ((U s c)ᵀ * pathM w n (a, b, l) h * U t d) ((W c e)ᵀ * pathM w m h (e, f, r) * W d f)) x y = …
  simp only [Fintype.sum_prod_type, g3, Matrix.sum_apply]
  --> ⊢ ∑ x_1, ∑ x_2, ∑ x_3, kr ((U s c)ᵀ * pathM w n (a, b, l) (x_1, x_2, x_3) * U t d) (if c = x_1 then if d = x_2 then Y c d x_3 e f r else 0 else 0) x y = …
  rw [Fintype.sum_eq_single c (fun _ h => by simp [kr, h.symm]), Fintype.sum_eq_single d (fun _ h => by simp [kr, h.symm])]
  --> ⊢ ∑ x_1, kr ((U s c)ᵀ * pathM w n (a, b, l) (c, d, x_1) * U t d) (if c = c then if d = d then Y c d x_1 e f r else 0 else 0) x y = …
  simp only [h3, if_true]
  --> ⊢ ∑ x_1, kr (if s = a then if t = b then X s t l c d x_1 else 0 else 0) (Y c d x_1 e f r) x y = …
  split_ifs <;> simp [kr, pairM]

lemma Seg.cj {n} {X : S → S → H → MPS S H A} (h : Seg w n X) {W : S → S → Matrix A B ℝ} (g : ∀ s e, Con (W s e)) :
    Seg w n fun s t l e f r => (W s e)ᵀ * X s t l e f r * W t f := by
  obtain ⟨U, f, h1, h2, h3, h4⟩ := h
  --> U : S → S → Matrix (Fin n → S × H) A ℝ;  f : (Fin n → S × H) → S;  h1 : ∀ (s e : S), Con (U s e)
  --> h2 : ∀ (e s : S) (x : Fin n → S × H) (k : A), s ≠ f x → U s e x k = 0
  --> h3 : ∀ (s t a b : S) (l : H) (e f : S) (r : H), (U s e)ᵀ * pathM w n (a, b, l) (e, f, r) * U t f = if s = a then if t = b then X s t l e f r else 0 else 0
  --> h4 : ∀ (u v : S × S × H) (x y : Fin n → S × H), f x ≠ u.1 ∨ f y ≠ u.2.1 → pathM w n u v x y = 0
  refine ⟨fun s e => U s e * W s e, f, fun s e => (h1 s e).mul (g s e),
    fun e s x k h => by simp [mul_apply, h2 _ _ _ _ h], fun s t a b l e f r => ?_, h4⟩
  --> h2 : ∀ (e s : S) (x : Fin n → S × H) (k : A), s ≠ f✝ x → U s e x k = 0
  --> h4 : ∀ (u v : S × S × H) (x y : Fin n → S × H), f✝ x ≠ u.1 ∨ f✝ y ≠ u.2.1 → pathM w n u v x y = 0
  --> s t a b : S;  l : H;  e f : S;  r : H
  --> ⊢ ((fun s e => U s e * W s e) s e)ᵀ * pathM w n (a, b, l) (e, f, r) * (fun s e => U s e * W s e) t f = if s = a then if t = b then (fun s t l e f r => (W s e)ᵀ * X s t l e f r * W t f) s t l e f r else 0 else 0
  refine Eq.trans ?_ ((congrArg (fun M : Matrix A A ℝ => (W s e)ᵀ * M * W t f) (h3 s t a b l e f r)).trans ?_)
  --> ⊢ … = (W s e)ᵀ * ((U s e)ᵀ * pathM w n (a, b, l) (e, f, r) * U t f) * W t f
  · simp [Matrix.mul_assoc]
  --> ⊢ ((W s e)ᵀ * if s = a then if t = b then X s t l e f r else 0 else 0) * W t f = …
  · split_ifs <;> simp

def close (X : S → S → H → MPS S H A) : Matrix (S × A) (S × A) ℝ := of fun x y => ∑ h, X x.1 y.1 h x.1 y.1 h x.2 y.2

lemma Seg.dom {n} {X : S → S → H → MPS S H A} (h : Seg w (n + 1) X) : Dom (close X) (ringM w n) := by
  obtain ⟨U, f, h1, h2, h3, h4⟩ := h
  --> U : S → S → Matrix (Fin (n + 1) → S × H) A ℝ;  f : (Fin (n + 1) → S × H) → S
  --> h1 : ∀ (s e : S), Con (U s e)
  --> h2 : ∀ (e s : S) (x : Fin (n + 1) → S × H) (k : A), s ≠ f x → U s e x k = 0
  --> h3 : ∀ (s t a b : S) (l : H) (e f : S) (r : H), (U s e)ᵀ * pathM w (n + 1) (a, b, l) (e, f, r) * U t f = if s = a then if t = b then X s t l e f r else 0 else 0
  --> h4 : ∀ (u v : S × S × H) (x y : Fin (n + 1) → S × H), f x ≠ u.1 ∨ f y ≠ u.2.1 → pathM w (n + 1) u v x y = 0
  refine ⟨side fun s => U s s, Con.side (fun s => h1 s s) f fun s => h2 s s, ?_⟩
  --> ⊢ close X = (side fun s => U s s)ᵀ * ringM w n * side fun s => U s s
  have e1 : ringM w n = ∑ u, pathM w (n + 1) u u := by
    ext x y
    --> x y : Fin (n + 1) → S × H  ⊢ ringM w n x y = (∑ u, pathM w (n + 1) u u) x y
    rw [Matrix.sum_apply]
    --> ⊢ ringM w n x y = ∑ c, pathM w (n + 1) c c x y
    refine Eq.trans ?_ (cyc_sum n _).symm
    --> ⊢ ringM w n x y = ∑ c, ∏ i, siteM w (x i) (y i) (c i) (c (i + 1))
    simp [sum_fun_prod, siteM, Fintype.prod_ite_zero, ← funext_iff, ringM]
  ext ⟨s, x⟩ ⟨t, y⟩
  --> s : S;  x : A;  t : S;  y : A
  --> ⊢ close X (s, x) (t, y) = ((side fun s => U s s)ᵀ * ringM w n * side fun s => U s s) (s, x) (t, y)
  change _ = ((U s s)ᵀ * ringM w n * U t t) x y
  --> ⊢ close X (s, x) (t, y) = ((U s s)ᵀ * ringM w n * U t t) x y
  simp only [e1, Matrix.mul_sum, Matrix.sum_mul, Fintype.sum_prod_type]
  --> ⊢ close X (s, x) (t, y) = (∑ x, ∑ x_1, ∑ a, (U s s)ᵀ * pathM w (n + 1) (x, x_1, a) (x, x_1, a) * U t t) x y
  have h5 : ∀ u, s ≠ u.1 ∨ t ≠ u.2.1 → (U s s)ᵀ * pathM w (n + 1) u u * U t t = 0 := fun u hu => by
    --> u : S × S × H;  hu : s ≠ u.1 ∨ t ≠ u.2.1  ⊢ (U s s)ᵀ * pathM w (n + 1) u u * U t t = 0
    ext k k'
    --> k k' : A  ⊢ ((U s s)ᵀ * pathM w (n + 1) u u * U t t) k k' = 0 k k'
    simp only [mul_apply, sum_mul, transpose_apply]
    --> ⊢ ∑ x, ∑ i, U s s i k * pathM w (n + 1) u u i x * U t t x k' = 0 k k'
    refine sum_eq_zero fun y _ => sum_eq_zero fun x _ => ?_
    --> y : Fin (n + 1) → S × H;  x✝¹ : y ∈ univ;  x : Fin (n + 1) → S × H;  x✝ : x ∈ univ
    --> ⊢ U s s x k * pathM w (n + 1) u u x y * U t t y k' = 0
    by_cases hs : s = f x
    swap; /-> hs : ¬s = f x -/ · simp [h2 s s x k hs]
    --> hs : s = f x
    by_cases ht : t = f y
    swap; /-> ht : ¬t = f y -/ · simp [h2 t t y k' ht]
    --> ht : t = f y
    simp [h4 u u x y (hs ▸ ht ▸ hu)]
  rw [Fintype.sum_eq_single s (fun _ h => sum_eq_zero fun _ _ => sum_eq_zero fun _ _ => h5 _ (.inl h.symm)),
    Fintype.sum_eq_single t (fun _ h => sum_eq_zero fun _ _ => h5 _ (.inr h.symm))]
  --> ⊢ close X (s, x) (t, y) = (∑ x, (U s s)ᵀ * pathM w (n + 1) (s, t, x) (s, t, x) * U t t) x y
  simp [h3, close, Matrix.sum_apply]

end HC

end
end

section -- H.Geo


open Finset Matrix
noncomputable section
namespace HC
set_option maxHeartbeats 300000
set_option synthInstance.maxSize 4000
variable {S H G V W : Type} [Fintype S] [DecidableEq S] [Fintype H] [DecidableEq H] [Fintype G] [DecidableEq G]
  [Fintype V] [DecidableEq V] [Fintype W] [DecidableEq W]

open Classical in
def iv (P : Prop) : ℝ := if P then 1 else 0

@[simp] lemma iv_true : iv True = 1 := by simp [iv]
@[simp] lemma iv_false : iv False = 0 := by simp [iv]
lemma iv_and (P Q) : iv (P ∧ Q) = iv P * iv Q := by by_cases h : P <;> simp [h]
lemma iv_all (P : V → Prop) : ∏ v, iv (P v) = iv (∀ v, P v) := by
  classical simp [iv, Fintype.prod_ite_zero]
lemma iv_sum (P : V → Prop) : ∑ v, iv (P v) = Nat.card {v // P v} := by
  classical simp [iv, Fintype.card_subtype]

abbrev Ok (a b : Bool) : Prop := ¬(a = true ∧ b = true)

def layT (I : (V → Bool) → Prop) (z : ℝ) : Matrix (V → Bool) (V → Bool) ℝ := of fun σ τ =>
  z * iv (I σ ∧ I τ ∧ ∀ v, Ok (σ v) (τ v))

lemma layT_symm (I : (V → Bool) → Prop) (z) : (layT I z).IsSymm :=
  IsSymm.ext fun σ τ => by simp only [layT, of_apply]; congr 2; /-> ⊢ (I τ ∧ I σ ∧ ∀ (v : V), Ok (τ v) (σ v)) = (I σ ∧ I τ ∧ ∀ (v : V), Ok (σ v) (τ v)) -/ grind

def Stack (I : (V → Bool) → Prop) {c : ℕ} (σ : Fin (c + 1) → V → Bool) : Prop :=
  ∀ k, I (σ k) ∧ ∀ v, Ok (σ k v) (σ (k + 1) v)

def cnt (I : (V → Bool) → Prop) (c : ℕ) : ℕ := Nat.card {σ : Fin (c + 1) → V → Bool // Stack I σ}

lemma layT_trace (I : (V → Bool) → Prop) (z c) : (layT I z ^ (c + 1)).trace = z ^ (c + 1) * cnt I c := by
  simp only [cyc, layT, of_apply, prod_mul_distrib, iv_all, cnt, ← iv_sum, mul_sum, prod_const, card_univ, Fintype.card_fin]
  --> ⊢ ∑ c_1, z ^ (c + 1) * iv (∀ (v : Fin (c + 1)), I (c_1 v) ∧ I (c_1 (v + 1)) ∧ ∀ (v_1 : V), Ok (c_1 v v_1) (c_1 (v + 1) v_1)) = ∑ i, z ^ (c + 1) * iv (Stack I i)
  refine sum_congr rfl fun σ _ => ?_
  --> σ : Fin (c + 1) → V → Bool;  x✝ : σ ∈ univ
  --> ⊢ z ^ (c + 1) * iv (∀ (v : Fin (c + 1)), I (σ v) ∧ I (σ (v + 1)) ∧ ∀ (v_1 : V), Ok (σ v v_1) (σ (v + 1) v_1)) = z ^ (c + 1) * iv (Stack I σ)
  congr 2
  --> ⊢ (∀ (v : Fin (c + 1)), I (σ v) ∧ I (σ (v + 1)) ∧ ∀ (v_1 : V), Ok (σ v v_1) (σ (v + 1) v_1)) = Stack I σ
  exact propext ⟨fun h k => ⟨(h k).1, (h k).2.2⟩, fun h k => ⟨(h k).1, (h _).1, (h k).2⟩⟩

/-- The allowed (top, bottom, middle) spins of a column. -/
def Col (k : ℕ) (s t m : Bool) : Prop :=
  if k = 0 then s = t ∧ m = false else if k = 1 then Ok s t ∧ m = false else Ok m s ∧ Ok m t

def Wk (I : (V → Bool) → Prop) (sp : G → Bool) (Ψ : (V → G) → ℝ) (k : ℕ) : ℝ :=
  ∑ g, ∑ g', ∑ m : V → Bool, iv (∀ v, Col k (sp (g v)) (sp (g' v)) (m v)) * (Ψ g * Ψ g' * iv (I m))

lemma lay_triple {I : (V → Bool) → Prop} {sp : G → Bool} {Ψ : (V → G) → ℝ} (h0 : I fun _ => false)
    (h : ∀ g, ¬I (fun v => sp (g v)) → Ψ g = 0) (z) :
    Triple (sv (layT I z)) (z ^ 0 * Wk I sp Ψ 0) (z ^ 1 * Wk I sp Ψ 1) (z ^ 2 * Wk I sp Ψ 2) := by
  have e : ∀ (m : V → Bool) (f : _ → ℝ) P, ∑ x, iv (P ∧ x = m) * f x = iv P * f m := fun m f P => by
    --> m : V → Bool;  f : (V → Bool) → ℝ;  P : Prop  ⊢ ∑ x, iv (P ∧ x = m) * f x = iv P * f m
    rw [Fintype.sum_eq_single m] <;> simp +contextual
  --> e : ∀ (m : V → Bool) (f : (V → Bool) → ℝ) (P : Prop), ∑ x, iv (P ∧ x = m) * f x = iv P * f m
  have := triple_sv (layT_symm I z) (∑ g, Ψ g • Pi.single (fun v => sp (g v)) 1)
  --> this : Triple (sv (layT I z)) ((∑ g, Ψ g • Pi.single (fun v => sp (g v)) 1) ⬝ᵥ ∑ g, Ψ g • Pi.single (fun v => sp (g v)) 1) ((layT I z *ᵥ ∑ g, Ψ g • Pi.single (fun v => sp (g v)) 1) ⬝ᵥ ∑ g, Ψ g • Pi.single (fun v => sp (g v)) 1) ((layT I z *ᵥ ∑ g, Ψ g • Pi.single (fun v => sp (g v)) 1) ⬝ᵥ layT I z *ᵥ ∑ g, Ψ g • Pi.single (fun v => sp (g v)) 1)
  simp only [mulVec_sum, mulVec_smul, sum_dotProduct] at this
  --> this : Triple (sv (layT I z)) (∑ i, Ψ i • Pi.single (fun v => sp (i v)) 1 ⬝ᵥ …) (∑ i, Ψ i • layT I z *ᵥ Pi.single (fun v => sp (i v)) 1 ⬝ᵥ …) (∑ i, Ψ i • layT I z *ᵥ Pi.single (fun v => sp (i v)) 1 ⬝ᵥ ∑ x, Ψ x • layT I z *ᵥ Pi.single (fun v => sp (x v)) 1)
  simp only [dotProduct_sum, smul_dotProduct, dotProduct_smul, smul_eq_mul, dotProduct_single] at this
  --> this : Triple (sv (layT I z)) (∑ x, ∑ x_1, Ψ x_1 * (((Ψ x • Pi.single (fun v => sp (x v)) 1) fun v => sp (x_1 v)) * 1)) (∑ x, ∑ x_1, Ψ x_1 * (((Ψ x • …) fun v => sp (x_1 v)) * 1)) (∑ x, ∑ x_1, Ψ x_1 * (Ψ x * layT I z *ᵥ Pi.single (fun v => sp (x v)) 1 ⬝ᵥ layT I z *ᵥ Pi.single (fun v => sp (x_1 v)) 1))
  convert this using 1 <;> rw [Wk, mul_sum] <;> refine sum_congr rfl fun g _ => ?_ <;> rw [mul_sum] <;>
    refine sum_congr rfl fun g' _ => ?_
  --> g : V → G;  x✝¹ : g ∈ univ;  g' : V → G;  x✝ : g' ∈ univ
  --> ⊢ z ^ 0 * ∑ m, iv (∀ (v : V), Col 0 (sp (g v)) (sp (g' v)) (m v)) * (Ψ g * Ψ g' * iv (I m)) = Ψ g' * (((Ψ g • Pi.single (fun v => sp (g v)) 1) fun v => sp (g' v)) * 1)
  all_goals
    by_cases h1 : I fun v => sp (g v)
    swap; · simp [h g h1]
    by_cases h2 : I fun v => sp (g' v)
    swap; · simp [h g' h2]
  --> h1 : I fun v => sp (g v);  h2 : I fun v => sp (g' v)
  · simp only [Col, if_true, forall_and, ← funext_iff, e]
    --> ⊢ z ^ 0 * (iv ((fun x => sp (g x)) = fun x => sp (g' x)) * (Ψ g * Ψ g' * iv (I fun x => false))) = Ψ g' * (((Ψ g • Pi.single (fun x => sp (g x)) 1) fun x => sp (g' x)) * 1)
    simp [iv, h0, Pi.single_apply, eq_comm, mul_comm]
  --> h1 : I fun v => sp (g v);  h2 : I fun v => sp (g' v)
  --> ⊢ z ^ 1 * ∑ m, iv (∀ (v : V), Col 1 (sp (g v)) (sp (g' v)) (m v)) * (Ψ g * Ψ g' * iv (I m)) = Ψ g' * (((Ψ g • layT I z *ᵥ Pi.single (fun v => sp (g v)) 1) fun v => sp (g' v)) * 1)
  · simp only [Col, one_ne_zero, if_false, if_true, forall_and, ← funext_iff, e]
    --> ⊢ z ^ 1 * (iv (∀ (x : V), Ok (sp (g x)) (sp (g' x))) * (Ψ g * Ψ g' * iv (I fun x => false))) = …
    simp [h0, layT, h1, h2, Ok, -not_and, and_comm]; /-> ⊢ z * (iv (∀ (x : V), ¬(sp (g x) = true ∧ sp (g' x) = true)) * (Ψ g * Ψ g')) = Ψ g' * (Ψ g * (z * iv (∀ (x : V), ¬(sp (g x) = true ∧ sp (g' x) = true)))) -/ ring
  --> h1 : I fun v => sp (g v);  h2 : I fun v => sp (g' v)
  --> ⊢ z ^ 2 * ∑ m, iv (∀ (v : V), Col 2 (sp (g v)) (sp (g' v)) (m v)) * (Ψ g * Ψ g' * iv (I m)) = Ψ g' * (Ψ g * layT I z *ᵥ Pi.single (fun v => sp (g v)) 1 ⬝ᵥ layT I z *ᵥ Pi.single (fun v => sp (g' v)) 1)
  · simp only [dotProduct, mul_sum]
    --> ⊢ ∑ i, z ^ 2 * (iv (∀ (v : V), Col 2 (sp (g v)) (sp (g' v)) (i v)) * (Ψ g * Ψ g' * iv (I i))) = ∑ i, Ψ g' * (Ψ g * ((layT I z *ᵥ Pi.single (fun v => sp (g v)) 1) i * (layT I z *ᵥ Pi.single (fun v => sp (g' v)) 1) i))
    refine sum_congr rfl fun m _ => ?_
    --> m : V → Bool;  x✝ : m ∈ univ
    --> ⊢ z ^ 2 * (iv (∀ (v : V), Col 2 (sp (g v)) (sp (g' v)) (m v)) * (Ψ g * Ψ g' * iv (I m))) = Ψ g' * (Ψ g * (… m * … m))
    by_cases h3 : I m <;> simp [Col, layT, h1, h2, h3, Ok, -not_and, forall_and, iv_and]
    --> h3 : I m
    --> ⊢ z ^ 2 * (iv (∀ (x : V), ¬(m x = true ∧ sp (g x) = true)) * iv (∀ (x : V), ¬(m x = true ∧ sp (g' x) = true)) * (Ψ g * Ψ g')) = Ψ g' * (Ψ g * (z * iv (∀ (x : V), ¬(m x = true ∧ sp (g x) = true)) * (z * iv (∀ (x : V), ¬(m x = true ∧ sp (g' x) = true)))))
    ring

lemma fiber_sum (π : S → G) (P : G → Prop) (hi : π.Injective) (hs : ∀ g, P g ↔ ∃ s, π s = g) (f : (V → G) → ℝ) :
    ∑ c : V → S, f (fun v => π (c v)) = ∑ g, iv (∀ v, P (g v)) * f g := by
  refine Fintype.sum_of_injective _ hi.comp_left _ _ (fun g hg => ?_) fun c => by simp [hs, Function.comp_def]
  --> g : V → G;  hg : g ∉ Set.range fun x => π ∘ x  ⊢ iv (∀ (v : V), P (g v)) * f g = 0
  rw [iv, if_neg, zero_mul]
  --> ⊢ ¬∀ (v : V), P (g v)
  simp only [hs, Classical.skolem]
  --> ⊢ ¬∃ f, ∀ (x : V), π (f x) = g x
  exact fun ⟨c, hc⟩ => hg ⟨c, funext hc⟩

lemma Wk_eq (I : (V → Bool) → Prop) (sp : G → Bool) (Ψ : (V → G) → ℝ) (k) (π : S → G × G × Bool) (hi : π.Injective)
    (hs : ∀ g, Col k (sp g.1) (sp g.2.1) g.2.2 ↔ ∃ s, π s = g) : Wk I sp Ψ k =
    ∑ c : V → S, Ψ (fun v => (π (c v)).1) * Ψ (fun v => (π (c v)).2.1) * iv (I fun v => (π (c v)).2.2) := by
  rw [fiber_sum π _ hi hs fun g => Ψ (fun v => (g v).1) * Ψ (fun v => (g v).2.1) * iv (I fun v => (g v).2.2)]
  --> ⊢ Wk I sp Ψ k = ∑ g, iv (∀ (v : V), Col k (sp (g v).1) (sp (g v).2.1) (g v).2.2) * (((Ψ fun v => (g v).1) * Ψ fun v => (g v).2.1) * iv (I fun v => (g v).2.2))
  simp only [sum_fun_prod, Wk]

def Plaq (a b c e : Bool) : Prop := Ok a b ∧ Ok a c ∧ Ok b e ∧ Ok c e

def IA (a b : ℕ) (σ : Gr a b → Bool) : Prop := ∀ v, Plaq (σ v) (σ (v.1 + 1, v.2)) (σ (v.1, v.2 + 1)) (σ (v.1 + 1, v.2 + 1))

/-- The torus turned by 45 degrees: its sites are the edges of a grid. -/
def IR (a b : ℕ) (σ : Gr a b × Bool → Bool) : Prop :=
  ∀ v, Plaq (σ (v, false)) (σ (v, true)) (σ ((v.1 + 1, v.2), true)) (σ ((v.1, v.2 + 1), false))

def Ind3 {a b c} (σ : Fin (c + 1) → Gr a b → Bool) : Prop := ∀ k i j,
  Ok (σ k (i, j)) (σ k (i + 1, j)) ∧ Ok (σ k (i, j)) (σ k (i, j + 1)) ∧ Ok (σ k (i, j)) (σ (k + 1) (i, j))

lemma stack_IA {a b c} (σ : Fin (c + 1) → Gr a b → Bool) : Stack (IA a b) σ ↔ Ind3 σ :=
  ⟨fun h k i j => ⟨((h k).1 (i, j)).1, ((h k).1 (i, j)).2.1, (h k).2 _⟩,
    fun h k => ⟨fun v => ⟨(h ..).1, (h ..).2.1, (h ..).2.1, (h ..).1⟩, fun v => (h ..).2.2⟩⟩

lemma cnt_swap (a b c) : cnt (IA a b) c = cnt (IA b a) c := by
  refine Nat.card_congr (Equiv.subtypeEquiv ⟨fun σ k v => σ k v.swap, fun σ k v => σ k v.swap, fun _ => rfl, fun _ => rfl⟩ fun σ => ?_)
  --> σ : Fin (c + 1) → Gr a b → Bool
  --> ⊢ Stack (IA a b) σ ↔ Stack (IA b a) ({ toFun := fun σ k v => σ k (Prod.swap v), invFun := fun σ k v => σ k (Prod.swap v), left_inv := ⋯, right_inv := ⋯ } σ)
  rw [stack_IA, stack_IA]
  --> ⊢ Ind3 σ ↔ Ind3 …
  constructor <;> exact fun h k i j => ⟨(h k j i).2.1, (h k j i).1, (h k j i).2.2⟩

lemma cnt_swap2 (a b c) : cnt (IA a b) c = cnt (IA a c) b := by
  refine Nat.card_congr (Equiv.subtypeEquiv ⟨fun σ k v => σ v.2 (v.1, k), fun σ k v => σ v.2 (v.1, k), fun _ => rfl, fun _ => rfl⟩ fun σ => ?_)
  --> σ : Fin (c + 1) → Gr a b → Bool
  --> ⊢ Stack (IA a b) σ ↔ Stack (IA a c) ({ toFun := fun σ k v => σ v.2 (v.1, k), invFun := fun σ k v => σ v.2 (v.1, k), left_inv := ⋯, right_inv := ⋯ } σ)
  rw [stack_IA, stack_IA]
  --> ⊢ Ind3 σ ↔ Ind3 …
  constructor <;> exact fun h k i j => ⟨(h j i k).1, (h j i k).2.2, (h j i k).2.1⟩

lemma slab_Z {w : Wt S H} {n} {z : ℝ} (π : S → Fin (n + 1) → Bool) (hi : π.Injective)
    (hs : ∀ g : Fin (n + 1) → Bool, (∀ k, Ok (g k) (g (k + 1))) ↔ ∃ s, π s = g) (hH : Fintype.card H = 1)
    (hw : ∀ a b c e d u l r, w a b c e d u l r = z * iv (∀ k, Plaq (π a k) (π b k) (π c k) (π e k))) (a b) :
    Z2 w a b = z ^ ((a + 1) * (b + 1)) * cnt (IA a b) n := by
  obtain ⟨_⟩ := Fintype.card_eq_one_iff_nonempty_unique.1 hH
  --> val✝ : Unique H
  simp only [Z2, amp, hw, prod_mul_distrib, iv_all, cnt, ← iv_sum, ← mul_sum, prod_const, card_univ, Fintype.card_fin, Fintype.card_prod]
  --> ⊢ z ^ ((a + 1) * (b + 1)) * ∑ i, iv (∀ (v : Gr a b) (k : Fin (n + 1)), Plaq (π (i v).1 k) (π (i (v.1 + 1, v.2)).1 k) (π (i (v.1, v.2 + 1)).1 k) (π (i (v.1 + 1, v.2 + 1)).1 k)) = z ^ ((a + 1) * (b + 1)) * ∑ v, iv (Stack (IA a b) v)
  congr 1
  --> ⊢ … = ∑ v, iv (Stack (IA a b) v)
  refine (fiber_sum (fun s : S × H × H => π s.1) (fun g => ∀ k, Ok (g k) (g (k + 1)))
    (fun _ _ h => Prod.ext (hi h) (Subsingleton.elim ..)) (fun g => by rw [hs]; /-> g : Fin (n + 1) → Bool  ⊢ (∃ s, π s = g) ↔ ∃ s, π s.1 = g -/ simp)
    fun g : Gr a b → _ => iv (∀ v k, Plaq (g v k) (g (v.1 + 1, v.2) k) (g (v.1, v.2 + 1) k) (g (v.1 + 1, v.2 + 1) k))).trans ?_
  --> ⊢ ∑ g, iv (∀ (v : Gr a b) (k : Fin (n + 1)), Ok (g v k) (g v (k + 1))) * iv (∀ (v : Gr a b) (k : Fin (n + 1)), Plaq (g v k) (g (v.1 + 1, v.2) k) (g (v.1, v.2 + 1) k) (g (v.1 + 1, v.2 + 1) k)) = ∑ v, iv (Stack (IA a b) v)
  refine Fintype.sum_equiv (Equiv.piComm _) _ _ fun g => ?_
  --> g : Gr a b → Fin (n + 1) → Bool  ⊢ … = iv (Stack (IA a b) ((Equiv.piComm fun a b => Bool) g))
  rw [← iv_and]
  --> ⊢ iv (… ∧ ∀ (v : Gr a b) (k : Fin (n + 1)), …) = …
  exact congrArg iv (propext ⟨fun h k => ⟨fun v => h.2 v k, fun v => h.1 v k⟩, fun h => ⟨fun v k => (h k).2 v, fun v k => (h k).1 v⟩⟩)

/-- `w` is the network of ⟨ψ|T^k|ψ⟩ for the state with face weights `A`. -/
def IsIRF (A : Wt Bool G) (z : ℝ) (k : ℕ) (w : Wt S H) : Prop := ∃ (π : S → Bool × Bool × Bool) (η : H → G × G),
  π.Injective ∧ (∀ g, Col k g.1 g.2.1 g.2.2 ↔ ∃ s, π s = g) ∧ η.Bijective ∧ ∀ a b c e d u l r, w a b c e d u l r =
    z ^ k * (A (π a).1 (π b).1 (π c).1 (π e).1 (η d).1 (η u).1 (η l).1 (η r).1 *
      A (π a).2.1 (π b).2.1 (π c).2.1 (π e).2.1 (η d).2 (η u).2 (η l).2 (η r).2 *
      iv (Plaq (π a).2.2 (π b).2.2 (π c).2.2 (π e).2.2))

lemma IsIRF.Z {A : Wt Bool G} {z k} {w : Wt S H} (h : IsIRF A z k w) (a b) :
    Z2 w a b = (z ^ ((a + 1) * (b + 1))) ^ k * Wk (IA a b) Prod.fst (amp A) k := by
  obtain ⟨π, η, h1, h2, h3, hw⟩ := h
  --> π : S → Bool × Bool × Bool;  η : H → G × G;  h1 : Function.Injective π
  --> h2 : ∀ (g : Bool × Bool × Bool), Col k g.1 g.2.1 g.2.2 ↔ ∃ s, π s = g;  h3 : Function.Bijective η
  --> hw : ∀ (a b c e : S) (d u l r : H), w a b c e d u l r = z ^ k * (A (π a).1 (π b).1 (π c).1 (π e).1 (η d).1 (η u).1 (η l).1 (η r).1 * A (π a).2.1 (π b).2.1 (π c).2.1 (π e).2.1 (η d).2 (η u).2 (η l).2 (η r).2 * iv (Plaq (π a).2.2 (π b).2.2 (π c).2.2 (π e).2.2))
  rw [Wk_eq _ _ _ _ fun s : S × H × H => (((π s.1).1, (η s.2.1).1, (η s.2.2).1), ((π s.1).2.1, (η s.2.1).2, (η s.2.2).2), (π s.1).2.2)]
  · simp only [Z2, amp, hw, prod_mul_distrib, iv_all, ← mul_sum, prod_const, card_univ, Fintype.card_fin,
      Fintype.card_prod, IA, pow_right_comm z k]
  --> ⊢ Function.Injective fun s => (((π s.1).1, (η s.2.1).1, (η s.2.2).1), ((π s.1).2.1, (η s.2.1).2, (η s.2.2).2), (π s.1).2.2)
  · intro x y h
    --> x y : S × H × H
    --> h : (fun s => (((π s.1).1, (η s.2.1).1, (η s.2.2).1), ((π s.1).2.1, (η s.2.1).2, (η s.2.2).2), (π s.1).2.2)) x = (fun s => (((π s.1).1, (η s.2.1).1, (η s.2.2).1), ((π s.1).2.1, (η s.2.1).2, (η s.2.2).2), (π s.1).2.2)) y
    --> ⊢ x = y
    simp only [Prod.mk.injEq] at h
    --> h : ((π x.1).1 = (π y.1).1 ∧ (η x.2.1).1 = (η y.2.1).1 ∧ (η x.2.2).1 = (η y.2.2).1) ∧ ((π x.1).2.1 = (π y.1).2.1 ∧ (η x.2.1).2 = (η y.2.1).2 ∧ (η x.2.2).2 = (η y.2.2).2) ∧ (π x.1).2.2 = (π y.1).2.2
    refine Prod.ext (h1 ?_) (Prod.ext (h3.1 ?_) (h3.1 ?_)) <;> ext <;> simp [h]
  --> ⊢ ∀ (g : (Bool × G × G) × (Bool × G × G) × Bool), Col k g.1.1 g.2.1.1 g.2.2 ↔ ∃ s, (((π s.1).1, (η s.2.1).1, (η s.2.2).1), ((π s.1).2.1, (η s.2.1).2, (η s.2.2).2), (π s.1).2.2) = g
  · rintro ⟨⟨s, i, j⟩, ⟨t, i', j'⟩, m⟩
    --> s : Bool;  i j : G;  m t : Bool;  i' j' : G
    --> ⊢ Col k ((s, i, j), (t, i', j'), m).1.1 ((s, i, j), (t, i', j'), m).2.1.1 ((s, i, j), (t, i', j'), m).2.2 ↔ ∃ s_1, (((π s_1.1).1, (η s_1.2.1).1, (η s_1.2.2).1), ((π s_1.1).2.1, (η s_1.2.1).2, (η s_1.2.2).2), (π s_1.1).2.2) = ((s, i, j), (t, i', j'), m)
    refine (h2 (s, t, m)).trans ⟨fun ⟨x, hx⟩ => ?_, fun ⟨x, hx⟩ => ⟨x.1, by cases hx; /-> x : S × H × H;  x✝ : ∃ s, (((π s.1).1, (η s.2.1).1, (η s.2.2).1), ((π s.1).2.1, (η s.2.1).2, (η s.2.2).2), (π s.1).2.2) = (((π x.1).1, (η x.2.1).1, (η x.2.2).1), ((π x.1).2.1, (η x.2.1).2, (η x.2.2).2), (π x.1).2.2)  ⊢ π x.1 = ((π x.1).1, (π x.1).2.1, (π x.1).2.2) -/ rfl⟩⟩
    --> x✝ : ∃ s_1, π s_1 = (s, t, m);  x : S;  hx : π x = (s, t, m)
    --> ⊢ ∃ s_1, (((π s_1.1).1, (η s_1.2.1).1, (η s_1.2.2).1), ((π s_1.1).2.1, (η s_1.2.1).2, (η s_1.2.2).2), (π s_1.1).2.2) = ((s, i, j), (t, i', j'), m)
    obtain ⟨y, hy⟩ := h3.2 (i, i')
    --> y : H;  hy : η y = (i, i')
    obtain ⟨y', hy'⟩ := h3.2 (j, j')
    --> y' : H;  hy' : η y' = (j, j')
    exact ⟨(x, y, y'), by simp [hx, hy, hy']⟩

lemma irf_triple {A : Wt Bool G} (hA : ∀ a b c e d u l r, ¬Plaq a b c e → A a b c e d u l r = 0) (a b z) :
    Triple (sv (layT (IA a b) z)) (z ^ 0 * Wk (IA a b) Prod.fst (amp A) 0) (z ^ 1 * Wk (IA a b) Prod.fst (amp A) 1)
      (z ^ 2 * Wk (IA a b) Prod.fst (amp A) 2) :=
  lay_triple (by simp [IA, Plaq]) (fun g h => by
    --> ⊢ amp A g = 0
    obtain ⟨v, hv⟩ := not_forall.1 h
    --> v : Gr a b
    --> hv : ¬Plaq ((fun v => (g v).1) v) ((fun v => (g v).1) (v.1 + 1, v.2)) ((fun v => (g v).1) (v.1, v.2 + 1)) ((fun v => (g v).1) (v.1 + 1, v.2 + 1))
    exact prod_eq_zero (mem_univ v) (hA _ _ _ _ _ _ _ _ hv)) z

def ampR (A : G → G → G → G → ℝ) {a b} (g : Gr a b × Bool → G) : ℝ :=
  ∏ v, A (g (v, false)) (g ((v.1, v.2 + 1), false)) (g (v, true)) (g ((v.1 + 1, v.2), true))

def IsCB (A : G → G → G → G → ℝ) (sp : G → Bool) (z : ℝ) (k : ℕ) (w : Wt S H) : Prop := ∃ π : H → G × G × Bool,
  π.Injective ∧ (∀ g, Col k (sp g.1) (sp g.2.1) g.2.2 ↔ ∃ s, π s = g) ∧ Fintype.card S = 1 ∧
    ∀ a b c e d u l r, w a b c e d u l r = z ^ (2 * k) * (A (π d).1 (π u).1 (π l).1 (π r).1 *
      A (π d).2.1 (π u).2.1 (π l).2.1 (π r).2.1 * iv (Plaq (π d).2.2 (π l).2.2 (π r).2.2 (π u).2.2))

lemma IsCB.Z {A : G → G → G → G → ℝ} {sp z k} {w : Wt S H} (h : IsCB A sp z k w) (a b) :
    Z2 w a b = (z ^ (2 * ((a + 1) * (b + 1)))) ^ k * Wk (IR a b) sp (ampR A) k := by
  obtain ⟨π, h1, h2, h3, hw⟩ := h
  --> π : H → G × G × Bool;  h1 : Function.Injective π
  --> h2 : ∀ (g : G × G × Bool), Col k (sp g.1) (sp g.2.1) g.2.2 ↔ ∃ s, π s = g;  h3 : Fintype.card S = 1
  --> hw : ∀ (a b c e : S) (d u l r : H), w a b c e d u l r = z ^ (2 * k) * (A (π d).1 (π u).1 (π l).1 (π r).1 * A (π d).2.1 (π u).2.1 (π l).2.1 (π r).2.1 * iv (Plaq (π d).2.2 (π l).2.2 (π r).2.2 (π u).2.2))
  obtain ⟨_⟩ := Fintype.card_eq_one_iff_nonempty_unique.1 h3
  --> val✝ : Unique S
  rw [Wk_eq _ _ _ _ π h1 h2, mul_sum]
  --> ⊢ Z2 w a b = ∑ i, (z ^ (2 * ((a + 1) * (b + 1)))) ^ k * (((ampR A fun v => (π (i v)).1) * ampR A fun v => (π (i v)).2.1) * iv (IR a b fun v => (π (i v)).2.2))
  refine Fintype.sum_equiv ⟨fun c v => bif v.2 then (c v.1).2.2 else (c v.1).2.1, fun c v => (default, c (v, false), c (v, true)),
    fun _ => funext fun _ => Prod.ext (Subsingleton.elim ..) rfl, fun _ => by ext ⟨v, _ | _⟩ <;> rfl⟩ _ _ fun c => ?_
  --> c : Gr a b → S × H × H  ⊢ (long)
  simp only [ampR, amp, hw, prod_mul_distrib, iv_all, prod_const, card_univ, Fintype.card_fin, Fintype.card_prod]
  congr 1; /-> ⊢ (z ^ (2 * k)) ^ ((a + 1) * (b + 1)) = (z ^ (2 * ((a + 1) * (b + 1)))) ^ k -/ ring

lemma cb_triple {A : G → G → G → G → ℝ} {sp : G → Bool}
    (hA : ∀ d u l r, ¬Plaq (sp d) (sp l) (sp r) (sp u) → A d u l r = 0) (a b z) :
    Triple (sv (layT (IR a b) z)) (z ^ 0 * Wk (IR a b) sp (ampR A) 0) (z ^ 1 * Wk (IR a b) sp (ampR A) 1)
      (z ^ 2 * Wk (IR a b) sp (ampR A) 2) :=
  lay_triple (by simp [IR, Plaq]) (fun g h => by
    --> ⊢ ampR A g = 0
    obtain ⟨v, hv⟩ := not_forall.1 h
    --> v : Gr a b
    --> hv : ¬Plaq ((fun v => sp (g v)) (v, false)) ((fun v => sp (g v)) (v, true)) ((fun v => sp (g v)) ((v.1 + 1, v.2), true)) ((fun v => sp (g v)) ((v.1, v.2 + 1), false))
    exact prod_eq_zero (mem_univ v) (hA _ _ _ _ hv)) z

open Problem in
lemma count_eq (L : ℕ) : count L = Nat.card {S : Finset Site // S ⊆ cube L ∧ Independent S} := by
  rw [count, ← Nat.card_eq_finsetCard]; /-> ⊢ Nat.card ↥(filter Independent (cube L).powerset) = Nat.card { S // S ⊆ cube L ∧ Independent S } -/ simp only [mem_filter, mem_powerset]

instance (L : ℕ) : Finite {S : Finset Problem.Site // S ⊆ Problem.cube L ∧ Problem.Independent S} :=
  Set.Finite.subset (Problem.cube L).powerset.finite_toSet fun S h => mem_powerset.2 h.1

def pt {n} (v : Fin (n + 1) × Gr n n) : Problem.Site := ![v.2.1.1, v.2.2.1, v.1.1]

lemma pt_inj {n} : (pt (n := n)).Injective := fun x y h => by
  --> ⊢ x = y
  simp [pt] at h; /-> h : ↑x.2.1 = ↑y.2.1 ∧ ↑x.2.2 = ↑y.2.2 ∧ ↑x.1 = ↑y.1 -/ ext <;> simp [h]

open Problem in
lemma count_le {L n : ℕ} (h : L ≤ n) : count L ≤ cnt (IA n n) n := by
  rw [count_eq]
  --> ⊢ Nat.card { S // S ⊆ cube L ∧ Independent S } ≤ cnt (IA n n) n
  refine Nat.card_le_card_of_injective (fun S => ⟨fun k v => decide (pt (k, v) ∈ S.1), (stack_IA _).2 fun k i j => ?_⟩) ?_
  --> S : { S // S ⊆ cube L ∧ Independent S };  k i j : Fin (n + 1)
  --> ⊢ Ok (decide (pt (k, i, j) ∈ ↑S)) (decide (pt (k, i + 1, j) ∈ ↑S)) ∧ Ok (decide (pt (k, i, j) ∈ ↑S)) (decide (pt (k, i, j + 1) ∈ ↑S)) ∧ Ok (decide (pt (k, i, j) ∈ ↑S)) (decide (pt (k + 1, i, j) ∈ ↑S))
  · have e : ∀ i : Fin (n + 1), i < L → (i + 1).1 = i.1 + 1 := fun i hi => Fin.val_add_one_of_lt' (by omega)
    by_cases h1 : pt (k, i, j) ∈ S.1
    swap; /-> h1 : pt (k, i, j) ∉ ↑S -/ · simp [h1]
    --> h1 : pt (k, i, j) ∈ ↑S
    have h2 := S.2.1 h1
    --> h2 : pt (k, i, j) ∈ cube L
    simp [cube, Fin.forall_fin_succ, pt] at h2
    --> h2 : ↑i < L ∧ ↑j < L ∧ ↑k < L
    simp only [Ok, decide_eq_true_eq, h1, true_and]
    --> ⊢ pt (k, i + 1, j) ∉ ↑S ∧ pt (k, i, j + 1) ∉ ↑S ∧ pt (k + 1, i, j) ∉ ↑S
    refine ⟨?_, ?_, ?_⟩
    --> ⊢ pt (k, i + 1, j) ∉ ↑S
    on_goal 1 => convert S.2.2 _ h1 0 using 2
    on_goal 2 => convert S.2.2 _ h1 1 using 2
    on_goal 3 => convert S.2.2 _ h1 2 using 2
    --> ⊢ pt (k, i + 1, j) = pt (k, i, j) + Pi.single 0 1
    all_goals funext x; fin_cases x <;> simp [pt, e _ h2.1, e _ h2.2.1, e _ h2.2.2, vecHead, vecTail]
  --> ⊢ Function.Injective fun S => ⟨fun k v => decide (pt (k, v) ∈ ↑S), ⋯⟩
  · intro S T e
    --> S T : { S // S ⊆ cube L ∧ Independent S }
    --> e : (fun S => ⟨fun k v => decide (pt (k, v) ∈ ↑S), ⋯⟩) S = (fun S => ⟨fun k v => decide (pt (k, v) ∈ ↑S), ⋯⟩) T
    --> ⊢ S = T
    ext x
    --> x : Site  ⊢ x ∈ ↑S ↔ x ∈ ↑T
    by_cases hx : x ∈ cube L
    swap; /-> hx : x ∉ cube L -/ · exact iff_of_false (fun h => hx (S.2.1 h)) fun h => hx (T.2.1 h)
    --> hx : x ∈ cube L
    have : ∀ i, ∃ k : Fin (n + 1), k.1 = x i := fun i => by
      --> i : Fin 3  ⊢ ∃ k, ↑↑k = x i
      have := mem_Ico.1 (Fintype.mem_piFinset.1 hx i)
      --> this : 0 ≤ x i ∧ x i < ↑L
      exact ⟨⟨(x i).toNat, by omega⟩, by simp [this]⟩
    choose y hy using this
    --> y : Fin 3 → Fin (n + 1);  hy : ∀ (i : Fin 3), ↑↑(y i) = x i
    have : pt (y 2, y 0, y 1) = x := by funext i; /-> i : Fin 3  ⊢ pt (y 2, y 0, y 1) i = x i -/ fin_cases i <;> simp [pt, hy]
    simpa [this] using congrFun₂ (congrArg Subtype.val e) (y 2) (y 0, y 1)

open Problem in
lemma le_count (n : ℕ) : cnt (IA n n) n ≤ count (n + 1) := by
  rw [count_eq]
  --> ⊢ cnt (IA n n) n ≤ Nat.card { S // S ⊆ cube (n + 1) ∧ Independent S }
  refine Nat.card_le_card_of_injective (fun σ => ⟨(univ.filter fun v => σ.1 v.1 v.2).image pt, ?_, ?_⟩) fun σ τ e => ?_
  --> σ : { σ // Stack (IA n n) σ }  ⊢ image pt {v | ↑σ v.1 v.2 = true} ⊆ cube (n + 1)
  · refine image_subset_iff.2 fun v _ => Fintype.mem_piFinset.2 fun i => ?_
    --> v : Fin (n + 1) × Gr n n;  x✝ : v ∈ {v | ↑σ v.1 v.2 = true};  i : Fin 3  ⊢ pt v i ∈ Ico 0 ↑(n + 1)
    fin_cases i <;> simp [pt] <;> omega
  --> σ : { σ // Stack (IA n n) σ }  ⊢ Independent (image pt {v | ↑σ v.1 v.2 = true})
  · have e : ∀ i j : Fin (n + 1), (j.1 : ℤ) = i.1 + 1 → j = i + 1 := fun i j h =>
      Fin.ext (by rw [Fin.val_add_one_of_lt'] <;> omega)
    intro x hx d hy
    --> x : Site;  hx : x ∈ image pt {v | ↑σ v.1 v.2 = true};  d : Fin 3
    --> hy : x + Pi.single d 1 ∈ image pt {v | ↑σ v.1 v.2 = true}  ⊢ False
    obtain ⟨⟨k, i, j⟩, h1, rfl⟩ := mem_image.1 hx
    --> k i j : Fin (n + 1);  h1 : (k, i, j) ∈ {v | ↑σ v.1 v.2 = true}
    --> hx : pt (k, i, j) ∈ image pt {v | ↑σ v.1 v.2 = true}
    --> hy : pt (k, i, j) + Pi.single d 1 ∈ image pt {v | ↑σ v.1 v.2 = true}
    obtain ⟨⟨k', i', j'⟩, h2, h3⟩ := mem_image.1 hy
    --> k' i' j' : Fin (n + 1);  h2 : (k', i', j') ∈ {v | ↑σ v.1 v.2 = true}
    --> h3 : pt (k', i', j') = pt (k, i, j) + Pi.single d 1
    have h4 := (stack_IA _).1 σ.2 k i j
    --> h4 : Ok (↑σ k (i, j)) (↑σ k (i + 1, j)) ∧ Ok (↑σ k (i, j)) (↑σ k (i, j + 1)) ∧ Ok (↑σ k (i, j)) (↑σ (k + 1) (i, j))
    have := e i i'; have := e j j'; have := e k k'
    --> this✝¹ : ↑↑i' = ↑↑i + 1 → i' = i + 1;  this✝ : ↑↑j' = ↑↑j + 1 → j' = j + 1
    --> this : ↑↑k' = ↑↑k + 1 → k' = k + 1
    simp only [mem_filter, mem_univ, true_and] at h1 h2
    --> h1 : ↑σ k (i, j) = true;  h2 : ↑σ k' (i', j') = true
    clear hx hy e
    fin_cases d <;> simp [pt, vecHead, vecTail, Fin.val_inj] at h3 <;> simp_all
  --> σ τ : { σ // Stack (IA n n) σ }
  --> e : (fun σ => ⟨image pt {v | ↑σ v.1 v.2 = true}, ⋯⟩) σ = (fun σ => ⟨image pt {v | ↑σ v.1 v.2 = true}, ⋯⟩) τ
  --> ⊢ σ = τ
  · ext k v
    --> k : Fin (n + 1);  v : Gr n n  ⊢ ↑σ k v = ↑τ k v
    simpa using Finset.ext_iff.1 (image_injective pt_inj (congrArg Subtype.val e)) (k, v)

open Problem in
lemma count_pos (L) : 0 < count L := card_pos.2 ⟨∅, by simp [Independent]⟩

open Problem Filter

lemma value_lower {x : ℝ} (h : ∀ N, ∃ n ≥ N, Real.exp (x * (n + 1 : ℕ) ^ 3) ≤ cnt (IA n n) n) : x ≤ value := by
  refine le_limsup_of_frequently_le (frequently_atTop.2 fun N => ?_) (isBoundedUnder_of ⟨Real.log 2, fun L => ?_⟩)
  --> N : ℕ  ⊢ ∃ b, N ≤ b ∧ x ≤ Real.log ↑(count b) / ↑b ^ 3
  · obtain ⟨n, h1, h2⟩ := h N
    --> n : ℕ;  h1 : n ≥ N;  h2 : Real.exp (x * ↑(n + 1) ^ 3) ≤ ↑(cnt (IA n n) n)
    refine ⟨n + 1, by omega, ?_⟩
    --> ⊢ x ≤ Real.log ↑(count (n + 1)) / ↑(n + 1) ^ 3
    have := count_pos (n + 1)
    --> this : 0 < count (n + 1)
    rw [le_div_iff₀ (by positivity), Real.le_log_iff_exp_le (by positivity)]
    --> ⊢ Real.exp (x * ↑(n + 1) ^ 3) ≤ ↑(count (n + 1))
    exact h2.trans (by exact_mod_cast le_count n)
  --> L : ℕ  ⊢ Real.log ↑(count L) / ↑L ^ 3 ≤ Real.log 2
  · have h1 := count_pos L
    --> h1 : 0 < count L
    have : count L ≤ 2 ^ L ^ 3 := by classical exact (card_filter_le ..).trans (by simp [cube])
    refine div_le_of_le_mul₀ (by positivity) (by positivity) ?_
    --> ⊢ Real.log ↑(count L) ≤ Real.log 2 * ↑L ^ 3
    grw [this]; /-> ⊢ Real.log ↑(2 ^ L ^ 3) ≤ Real.log 2 * ↑L ^ 3 -/ simp [mul_comm]

lemma value_upper {x : ℝ} (N : ℕ)
    (h : ∀ n ≥ N, cnt (IA (2 * n + 1) (2 * n + 1)) (2 * n + 1) ≤ Real.exp (x * (2 * n + 2) ^ 3)) (hx : 0 ≤ x) : value ≤ x := by
  have h1 : Tendsto (fun L : ℕ => x * (1 + 2 / (L : ℝ)) ^ 3) atTop (nhds x) := by
    simpa using (((tendsto_const_div_atTop_nhds_zero_nat (2 : ℝ)).const_add 1).pow 3).const_mul x
  rw [← h1.limsup_eq]
  --> ⊢ value ≤ limsup (fun L => x * (1 + 2 / ↑L) ^ 3) atTop
  refine limsup_le_limsup (eventually_atTop.2 ⟨2 * N + 1, fun L hL => ?_⟩)
    (isCoboundedUnder_le_of_le _ (x := 0) fun L => by positivity) h1.isBoundedUnder_le
  --> L : ℕ;  hL : 2 * N + 1 ≤ L
  --> ⊢ (fun L => Real.log ↑(count L) / ↑L ^ 3) L ≤ (fun L => x * (1 + 2 / ↑L) ^ 3) L
  have h2 := count_pos L
  --> h2 : 0 < count L
  have h3 : 0 < L := by omega
  have h4 : (2 * (L / 2 : ℕ) : ℝ) ≤ L := by norm_cast; /-> ⊢ 2 * (L / 2) ≤ L -/ omega
  dsimp only
  --> ⊢ Real.log ↑(count L) / ↑L ^ 3 ≤ x * (1 + 2 / ↑L) ^ 3
  rw [div_le_iff₀ (by positivity), Real.log_le_iff_le_exp (by positivity)]
  --> ⊢ ↑(count L) ≤ Real.exp (x * (1 + 2 / ↑L) ^ 3 * ↑L ^ 3)
  grw [count_le (show L ≤ 2 * (L / 2) + 1 by omega), h _ (by omega), h4]
  --> ⊢ Real.exp (x * (↑L + 2) ^ 3) ≤ Real.exp (x * (1 + 2 / ↑L) ^ 3 * ↑L ^ 3)
  apply le_of_eq; congr 1; /-> ⊢ x * (↑L + 2) ^ 3 = x * (1 + 2 / ↑L) ^ 3 * ↑L ^ 3 -/ field_simp

end HC

end
end

section -- H.Cw

open Finset Matrix
noncomputable section
namespace HC
set_option maxHeartbeats 200000
variable {ι : Type} [Fintype ι] [DecidableEq ι] {M : Matrix ι ι ℝ}

/-- The Collatz-Wielandt bound. -/
lemma cw (hs : M.IsSymm) (h : ∀ x y, 0 ≤ M x y) (v : ι → ℝ) {l : ℝ} (hl : 0 ≤ l) (hv : ∀ x, 0 < v x)
    (H : ∀ x, ∑ y, M x y * v y ≤ l * v x) : (sv M).x 0 ≤ l := by
  obtain ⟨E, hE⟩ := sv_eq hs
  --> E : Eig M;  hE : sv M = E.sp
  rw [hE]
  --> ⊢ E.sp.x 0 ≤ l
  rcases le_or_gt E.n 0 with h0 | h0
  --> h0 : E.n ≤ 0
  · simpa [E.zero 0 h0]
  --> h0 : 0 < E.n
  have h1 : ∀ x, |E.l 0| * |E.e 0 x| ≤ (M *ᵥ |E.e 0|) x := fun x => by
    --> x : ι  ⊢ |E.l 0| * |E.e 0 x| ≤ (M *ᵥ |E.e 0|) x
    have := E.eig 0 (Pi.single x 1)
    --> this : E.e 0 ⬝ᵥ M *ᵥ Pi.single x 1 = E.l 0 * E.e 0 ⬝ᵥ Pi.single x 1
    simp only [symm_dot hs, dotProduct_single, mul_one] at this
    --> this : (M *ᵥ E.e 0) x = E.l 0 * E.e 0 x
    rw [← abs_mul, ← this]
    --> ⊢ |(M *ᵥ E.e 0) x| ≤ (M *ᵥ |E.e 0|) x
    exact (abs_sum_le_sum_abs ..).trans (sum_le_sum fun y _ => by simp [abs_of_nonneg (h x y)])
  have h2 : E.e 0 ≠ 0 := fun h => by simpa [h] using E.orth 0 h0 0 h0
  obtain ⟨x, hx⟩ := Function.ne_iff.1 h2
  --> x : ι;  hx : E.e 0 x ≠ 0 x
  have h3 : 0 < ∑ x, v x * |E.e 0 x| :=
    sum_pos' (fun x _ => mul_nonneg (hv x).le (abs_nonneg _)) ⟨x, mem_univ _, mul_pos (hv x) (abs_pos.2 hx)⟩
  refine le_of_mul_le_mul_right ?_ h3
  --> ⊢ E.sp.x 0 * ∑ x, v x * |E.e 0 x| ≤ l * ∑ x, v x * |E.e 0 x|
  rw [mul_sum, mul_sum]
  --> ⊢ ∑ i, E.sp.x 0 * (v i * |E.e 0 i|) ≤ ∑ i, l * (v i * |E.e 0 i|)
  refine le_trans (b := v ⬝ᵥ M *ᵥ |E.e 0|) (sum_le_sum fun x _ => ?_) ((symm_dot hs _ _).trans_le (sum_le_sum fun x _ => ?_))
  --> hx : E.e 0 x✝¹ ≠ 0 x✝¹;  x✝ : x ∈ univ  ⊢ E.sp.x 0 * (v x * |E.e 0 x|) ≤ v x * (M *ᵥ |E.e 0|) x
  · rw [mul_left_comm]; /-> ⊢ v x * (E.sp.x 0 * |E.e 0 x|) ≤ v x * (M *ᵥ |E.e 0|) x -/ exact mul_le_mul_of_nonneg_left (h1 x) (hv x).le
  --> hx : E.e 0 x✝¹ ≠ 0 x✝¹;  x✝ : x ∈ univ  ⊢ (M *ᵥ v) x * |E.e 0| x ≤ l * (v x * |E.e 0 x|)
  · rw [← mul_assoc]; /-> ⊢ (M *ᵥ v) x * |E.e 0| x ≤ l * v x * |E.e 0 x| -/ exact mul_le_mul_of_nonneg_right (H x) (abs_nonneg (E.e 0 x))

lemma ev_trace (hs : M.IsSymm) {l : ℝ} (h : (sv M).x 0 < l) : ∀ᶠ n in Filter.atTop, (M ^ (2 * n + 2)).trace ≤ l ^ (2 * n + 2) := by
  have hl := ((sv M).nn 0).trans_lt h
  --> hl : 0 < l
  have := tendsto_finset_sum (range (sv M).n) fun i _ => tendsto_pow_atTop_nhds_zero_of_lt_one
    (div_nonneg ((sv M).nn i) hl.le) ((div_lt_one hl).2 (((sv M).anti i.zero_le).trans_lt h))
  --> this : Filter.Tendsto (fun b => ∑ c ∈ range (sv M).n, ((sv M).x c / l) ^ b) Filter.atTop (nhds (∑ c ∈ range (sv M).n, 0))
  obtain ⟨N, hN⟩ := Filter.eventually_atTop.1 (this.eventually_lt_const (u := 1) (by simp))
  --> N : ℕ;  hN : ∀ (b : ℕ), N ≤ b → ∑ c ∈ range (sv M).n, ((sv M).x c / l) ^ b < 1
  refine Filter.eventually_atTop.2 ⟨N, fun n hn => ?_⟩
  --> n : ℕ;  hn : N ≤ n
  have := (hN (2 * n + 2) (by omega)).le
  --> this : ∑ c ∈ range (sv M).n, ((sv M).x c / l) ^ (2 * n + 2) ≤ 1
  simp only [div_pow, ← sum_div] at this
  --> this : (∑ i ∈ range (sv M).n, (sv M).x i ^ (2 * n + 2)) / l ^ (2 * n + 2) ≤ 1
  rw [← mom_sv hs]; /-> ⊢ (sv M).mom (2 * n + 2) ≤ l ^ (2 * n + 2) -/ exact (div_le_one (by positivity)).1 this

lemma sch (hs : M.IsSymm) {k n : ℕ} (h : k ≤ n) (x : ℝ) (H : (M ^ (2 * k + 1 + 1)).trace ≤ Real.exp ((2 * k + 2 : ℕ) * x)) :
    (M ^ (2 * n + 1 + 1)).trace ≤ Real.exp ((2 * n + 2 : ℕ) * x) := by
  rw [Real.exp_nat_mul] at *
  --> H : (M ^ (2 * k + 1 + 1)).trace ≤ Real.exp x ^ (2 * k + 2)
  --> ⊢ (M ^ (2 * n + 1 + 1)).trace ≤ Real.exp x ^ (2 * n + 2)
  exact (mom_sv hs n).ge.trans (Sp.schatten _ (n := 2 * k + 2) (by omega) (by omega) (Real.exp_nonneg _) ((mom_sv hs k).trans_le H))

lemma sch3 {a b k n : ℕ} (h : k ≤ n) (x : ℝ) (H : cnt (IA (2 * k + 1) a) b ≤ Real.exp ((2 * k + 2 : ℕ) * x)) :
    cnt (IA a (2 * n + 1)) b ≤ Real.exp ((2 * n + 2 : ℕ) * x) := by
  have := sch (layT_symm (IA a b) 1) h x
  --> this : (layT (IA a b) 1 ^ (2 * k + 1 + 1)).trace ≤ Real.exp (↑(2 * k + 2) * x) → (layT (IA a b) 1 ^ (2 * n + 1 + 1)).trace ≤ Real.exp (↑(2 * n + 2) * x)
  simp only [layT_trace, one_pow, one_mul] at this
  --> this : ↑(cnt (IA a b) (2 * k + 1)) ≤ Real.exp (↑(2 * k + 2) * x) → ↑(cnt (IA a b) (2 * n + 1)) ≤ Real.exp (↑(2 * n + 2) * x)
  rw [cnt_swap, cnt_swap2] at H
  --> H : ↑(cnt (IA a b) (2 * k + 1)) ≤ Real.exp (↑(2 * k + 2) * x)
  rw [cnt_swap2]; /-> ⊢ ↑(cnt (IA a b) (2 * n + 1)) ≤ Real.exp (↑(2 * n + 2) * x) -/ exact this H

lemma le_trace (hs : M.IsSymm) {l : ℝ} (h0 : 0 ≤ l) (h : l ≤ (sv M).x 0) (n : ℕ) : l ^ (2 * n + 2) ≤ (M ^ (2 * n + 2)).trace := by
  rw [← mom_sv hs, (sv M).mom_eq (by omega) (Nat.le_succ _)]
  --> ⊢ l ^ (2 * n + 2) ≤ ∑ i ∈ range (sv M).n.succ, (sv M).x i ^ (2 * n + 2)
  exact (pow_le_pow_left₀ h0 h _).trans (single_le_sum (f := fun i => (sv M).x i ^ (2 * n + 2)) (fun i _ => pow_nonneg ((sv M).nn i) _) (by simp))

end HC

end
end

section -- H.Rules

open Finset Matrix
noncomputable section
namespace HC
set_option maxHeartbeats 200000
variable {V : Type} [Fintype V] [DecidableEq V] {M : Matrix V V ℝ} {r : ℕ} {X : ℕ → V → ℝ}

/-- Approximate eigenvectors. -/
structure Lst (M : Matrix V V ℝ) (r : ℕ) (X : ℕ → V → ℝ) (lo θ g k : ℕ → ℝ) : Prop where
  con : Contr r X
  anti : Antitone lo
  zero : ∀ j, r ≤ j → lo j = 0
  lo : ∀ c : ℕ → ℝ, ∑ i ∈ range r, lo i ^ 2 * c i ^ 2 ≤ M *ᵥ comb r X c ⬝ᵥ M *ᵥ comb r X c
  g : ∀ c : ℕ → ℝ, M *ᵥ comb r X c ⬝ᵥ M *ᵥ comb r X c ≤ ∑ i ∈ range r, g i * c i ^ 2
  k : ∀ c : ℕ → ℝ, M *ᵥ comb r X c ⬝ᵥ M *ᵥ comb r X c - 2 * (M *ᵥ comb r X c ⬝ᵥ comb r X (θ * c))
      + ∑ i ∈ range r, (θ * c) i ^ 2 ≤ ∑ i ∈ range r, k i * c i ^ 2

def rad (r : ℕ) (A : ℕ → ℕ → ℝ) (w : ℕ → ℝ) (i : ℕ) : ℝ :=
  (∑ j ∈ range r, |A i j - if i = j then A i i else 0.0| * w j) / w i

lemma gersh2 {G A : ℕ → ℕ → ℝ} {w : ℕ → ℝ} (hw : ∀ i < r, 0 < w i)
    (hG : ∀ i < r, ∀ j < r, G i j = A i j) (hs : ∀ i j, G i j = G j i) (c d : ℕ → ℝ) :
    ((∀ i < r, A i i + rad r A w i ≤ d i) → qf r G c ≤ ∑ i ∈ range r, d i * c i ^ 2) ∧
    ((∀ i < r, d i ≤ A i i - rad r A w i) → ∑ i ∈ range r, d i * c i ^ 2 ≤ qf r G c) := by
  have h := abs_le.1 (gersh (d := fun i => A i i) (A := A) (e := fun _ _ => 0) hw (fun i hi j hj => by simp [hG i hi j hj]) hs c)
  --> h : -∑ i ∈ range r, (∑ j ∈ range r, (|A i j - if i = j then A i i else 0| + 0) * w j) / w i * c i ^ 2 ≤ qf r G c - ∑ i ∈ range r, A i i * c i ^ 2 ∧ qf r G c - ∑ i ∈ range r, A i i * c i ^ 2 ≤ ∑ i ∈ range r, (∑ j ∈ range r, (|A i j - if i = j then A i i else 0| + 0) * w j) / w i * c i ^ 2
  simp only [add_zero] at h
  --> h : -∑ x ∈ range r, (∑ x_1 ∈ range r, |A x x_1 - if x = x_1 then A x x else 0| * w x_1) / w x * c x ^ 2 ≤ … ∧ … ≤ ∑ x ∈ range r, (∑ x_1 ∈ range r, |A x x_1 - if x = x_1 then A x x else 0| * w x_1) / w x * c x ^ 2
  constructor <;> intro g <;> have := sum_le_sum fun i hi => mul_le_mul_of_nonneg_right (g i (mem_range.1 hi)) (sq_nonneg (c i)) <;>
    simp only [add_mul _ _ (_ ^ 2), sub_mul _ _ (_ ^ 2), sum_add_distrib, sum_sub_distrib, rad, show (0.0 : ℝ) = 0 by norm_num] at this <;>
    linarith [h.1, h.2]

lemma lst_mk (hs : M.IsSymm) {G0 G1 G2 : ℕ → ℕ → ℝ} {lo θ g k w : ℕ → ℝ}
    (h0 : ∀ i < r, ∀ j < r, X i ⬝ᵥ X j = G0 i j) (h1 : ∀ i < r, ∀ j < r, M *ᵥ X i ⬝ᵥ X j = G1 i j)
    (h2 : ∀ i < r, ∀ j < r, M *ᵥ X i ⬝ᵥ M *ᵥ X j = G2 i j) {G3 : ℕ → ℕ → ℝ}
    (h3 : G3 = fun i j => G2 i j - (θ i + θ j) * G1 i j + if i = j then θ i ^ 2 else 0.0)
    (ok : ∀ i < r, 0.0 < w i ∧ 0.0 ≤ lo i ∧ lo (i + 1) ≤ lo i ∧
      G0 i i + rad r G0 w i ≤ 1 ∧ lo i ^ 2 ≤ G2 i i - rad r G2 w i ∧ G2 i i + rad r G2 w i ≤ g i ∧
      G3 i i + rad r G3 w i ≤ k i) : Lst M r X (fun j => if j < r then lo j else 0) θ g k := by
  simp only [imp_and, forall_and, show (0.0 : ℝ) = 0 by norm_num] at ok h3
  --> ok : (∀ x < r, 0 < w x) ∧ (∀ x < r, 0 ≤ lo x) ∧ (∀ x < r, lo (x + 1) ≤ lo x) ∧ (∀ x < r, G0 x x + rad r G0 w x ≤ 1) ∧ (∀ x < r, lo x ^ 2 ≤ G2 x x - rad r G2 w x) ∧ (∀ x < r, G2 x x + rad r G2 w x ≤ g x) ∧ ∀ x < r, G3 x x + rad r G3 w x ≤ k x
  --> h3 : G3 = fun i j => G2 i j - (θ i + θ j) * G1 i j + if i = j then θ i ^ 2 else 0
  obtain ⟨a1, a2, a3, a6, a7, a8, a9⟩ := ok
  --> a1 : ∀ x < r, 0 < w x;  a2 : ∀ x < r, 0 ≤ lo x;  a3 : ∀ x < r, lo (x + 1) ≤ lo x
  --> a6 : ∀ x < r, G0 x x + rad r G0 w x ≤ 1;  a7 : ∀ x < r, lo x ^ 2 ≤ G2 x x - rad r G2 w x
  --> a8 : ∀ x < r, G2 x x + rad r G2 w x ≤ g x;  a9 : ∀ x < r, G3 x x + rad r G3 w x ≤ k x
  refine ⟨fun c => ?_, antitone_nat_of_succ_le fun j => ?_, fun j hj => if_neg hj.not_gt, fun c => ?_, fun c => ?_, fun c => ?_⟩
  --> c : ℕ → ℝ  ⊢ comb r X c ⬝ᵥ comb r X c ≤ ∑ i ∈ range r, c i ^ 2
  · simpa [comb_comb] using (gersh2 a1 h0 (fun _ _ => dotProduct_comm ..) c _).1 a6
  --> j : ℕ  ⊢ (if j + 1 < r then lo (j + 1) else 0) ≤ if j < r then lo j else 0
  · split_ifs with _ h h
    --> _ : j + 1 < r;  h : j < r  ⊢ lo (j + 1) ≤ lo j
    exacts [a3 j h, by omega, a2 j h, le_rfl]
  --> c : ℕ → ℝ
  --> ⊢ ∑ i ∈ range r, (if i < r then lo i else 0) ^ 2 * c i ^ 2 ≤ M *ᵥ comb r X c ⬝ᵥ M *ᵥ comb r X c
  · rw [mulVec_comb, comb_comb]
    --> ⊢ ∑ i ∈ range r, (if i < r then lo i else 0) ^ 2 * c i ^ 2 ≤ qf r (fun i j => M *ᵥ X i ⬝ᵥ M *ᵥ X j) c
    exact (gersh2 a1 h2 (fun _ _ => dotProduct_comm ..) c _).2 fun i hi => by simpa only [if_pos hi] using a7 i hi
  --> c : ℕ → ℝ  ⊢ M *ᵥ comb r X c ⬝ᵥ M *ᵥ comb r X c ≤ ∑ i ∈ range r, g i * c i ^ 2
  · rw [mulVec_comb, comb_comb]
    --> ⊢ qf r (fun i j => M *ᵥ X i ⬝ᵥ M *ᵥ X j) c ≤ ∑ i ∈ range r, g i * c i ^ 2
    exact (gersh2 a1 h2 (fun _ _ => dotProduct_comm ..) c _).1 a8
  --> c : ℕ → ℝ
  --> ⊢ M *ᵥ comb r X c ⬝ᵥ M *ᵥ comb r X c - 2 * M *ᵥ comb r X c ⬝ᵥ comb r X (θ * c) + ∑ i ∈ range r, (θ * c) i ^ 2 ≤ ∑ i ∈ range r, k i * c i ^ 2
  have e : ∀ u v, M *ᵥ u ⬝ᵥ v = M *ᵥ v ⬝ᵥ u := fun u v => by rw [dotProduct_comm, symm_dot hs]
  refine le_trans (le_of_eq ?_) ((gersh2 (G := fun i j => M *ᵥ X i ⬝ᵥ M *ᵥ X j - (θ i + θ j) * (M *ᵥ X i ⬝ᵥ X j) + if i = j then θ i ^ 2 else 0)
    a1 (fun i hi j hj => ?_) (fun i j => ?_) c _).1 a9)
  --> ⊢ … = qf r (fun i j => M *ᵥ X i ⬝ᵥ M *ᵥ X j - (θ i + θ j) * M *ᵥ X i ⬝ᵥ X j + if i = j then θ i ^ 2 else 0) c
  · rw [two_mul]; nth_rw 1 [e _ (comb r X (θ * c))]
    --> ⊢ M *ᵥ comb r X c ⬝ᵥ M *ᵥ comb r X c - (M *ᵥ comb r X (θ * c) ⬝ᵥ comb r X c + M *ᵥ comb r X c ⬝ᵥ comb r X (θ * c)) + ∑ i ∈ range r, (θ * c) i ^ 2 = …
    have e2 : ∑ i ∈ range r, (θ * c) i ^ 2 = qf r (fun i j => if i = j then θ i ^ 2 else 0) c :=
      sum_congr rfl fun i hi => by simp [mem_range.1 hi]; /-> i : ℕ;  hi : i ∈ range r  ⊢ (θ i * c i) ^ 2 = θ i ^ 2 * c i * c i -/ ring
    rw [e2]
    --> ⊢ … + qf r (fun i j => if i = j then θ i ^ 2 else 0) c = …
    have e3 : ∀ (X Y : ℕ → V → ℝ) c d, comb r X c ⬝ᵥ comb r Y d = ∑ i ∈ range r, ∑ j ∈ range r, c i * (d j * (X i ⬝ᵥ Y j)) := fun X Y c d => by
      --> h0 : ∀ i < r, ∀ j < r, X✝ i ⬝ᵥ X✝ j = G0 i j;  h1 : ∀ i < r, ∀ j < r, M *ᵥ X✝ i ⬝ᵥ X✝ j = G1 i j
      --> h2 : ∀ i < r, ∀ j < r, M *ᵥ X✝ i ⬝ᵥ M *ᵥ X✝ j = G2 i j
      --> e2 : ∑ i ∈ range r, (θ * c✝) i ^ 2 = qf r (fun i j => if i = j then θ i ^ 2 else 0) c✝;  Y : ℕ → V → ℝ
      --> d : ℕ → ℝ  ⊢ comb r X c ⬝ᵥ comb r Y d = ∑ i ∈ range r, ∑ j ∈ range r, c i * (d j * X i ⬝ᵥ Y j)
      rw [comb_dot]; /-> ⊢ ∑ i ∈ range r, c i * X i ⬝ᵥ comb r Y d = ∑ i ∈ range r, ∑ j ∈ range r, c i * (d j * X i ⬝ᵥ Y j) -/ simp only [comb, dotProduct_sum, dotProduct_smul, smul_eq_mul, mul_sum]
    rw [mulVec_comb, mulVec_comb, e3, e3, e3]
    --> ⊢ ∑ i ∈ range r, ∑ j ∈ range r, c i * (c j * M *ᵥ X i ⬝ᵥ M *ᵥ X j) - (∑ i ∈ range r, ∑ j ∈ range r, (θ * c) i * (c j * M *ᵥ X i ⬝ᵥ X j) + ∑ i ∈ range r, ∑ j ∈ range r, c i * ((θ * c) j * M *ᵥ X i ⬝ᵥ X j)) + … = …
    simp only [qf, ← sum_add_distrib, ← sum_sub_distrib, Pi.mul_apply]
    --> ⊢ ∑ x ∈ range r, ∑ x_1 ∈ range r, (c x * (c x_1 * M *ᵥ X x ⬝ᵥ M *ᵥ X x_1) - (θ x * c x * (c x_1 * M *ᵥ X x ⬝ᵥ X x_1) + c x * (θ x_1 * c x_1 * M *ᵥ X x ⬝ᵥ X x_1)) + (if x = x_1 then θ x ^ 2 else 0) * c x * c x_1) = ∑ x ∈ range r, ∑ x_1 ∈ range r, (M *ᵥ X x ⬝ᵥ M *ᵥ X x_1 - (θ x + θ x_1) * M *ᵥ X x ⬝ᵥ X x_1 + if x = x_1 then θ x ^ 2 else 0) * c x * c x_1
    exact sum_congr rfl fun _ _ => sum_congr rfl fun _ _ => by ring
  --> i : ℕ;  hi : i < r;  j : ℕ;  hj : j < r
  --> ⊢ (M *ᵥ X i ⬝ᵥ M *ᵥ X j - (θ i + θ j) * M *ᵥ X i ⬝ᵥ X j + if i = j then θ i ^ 2 else 0) = G3 i j
  · simp only [h3, h1 i hi j hj, h2 i hi j hj]
  --> i j : ℕ
  --> ⊢ (M *ᵥ X i ⬝ᵥ M *ᵥ X j - (θ i + θ j) * M *ᵥ X i ⬝ᵥ X j + if i = j then θ i ^ 2 else 0) = M *ᵥ X j ⬝ᵥ M *ᵥ X i - (θ j + θ i) * M *ᵥ X j ⬝ᵥ X i + if j = i then θ j ^ 2 else 0
  · rcases eq_or_ne i j with rfl | h
    --> ⊢ (M *ᵥ X i ⬝ᵥ M *ᵥ X i - (θ i + θ i) * M *ᵥ X i ⬝ᵥ X i + if i = i then θ i ^ 2 else 0) = M *ᵥ X i ⬝ᵥ M *ᵥ X i - (θ i + θ i) * M *ᵥ X i ⬝ᵥ X i + if i = i then θ i ^ 2 else 0
    · rfl
    --> h : i ≠ j
    rw [if_neg h, if_neg h.symm, e _ (X j), dotProduct_comm, add_comm (θ i)]

variable {s t : Sp} {x y a b c u v w : ℝ} {n m : ℕ} {lo hi θ g k : ℕ → ℝ}
def Ls (s : Sp) (r : ℕ) (lo : ℕ → ℝ) : Prop := s.Lo lo ∧ ∀ j, r ≤ j → lo j = 0
lemma ls_nil : Ls s 0 fun j => if j < 0 then lo j else 0 := ⟨fun j => by simp [s.nn], by simp⟩
lemma Lst.ls (h : Lst M r X lo θ g k) (hs : M.IsSymm) : Ls (sv M) r lo := ⟨ritz hs h.con h.lo h.anti h.zero, h.zero⟩
lemma Ls.top (h : Ls s r fun j => if j < r then lo j else 0) (h0 : Real.exp x ≤ s.x 0) :
    Ls s (r + 1) fun j => if j = 0 then Real.exp x else if j < r then lo j else 0.0 := by
  rw [show (0.0 : ℝ) = 0 by norm_num]
  --> ⊢ Ls s (r + 1) fun j => if j = 0 then Real.exp x else if j < r then lo j else 0
  refine ⟨fun j => ?_, fun j hj => by simp only; /-> j : ℕ;  hj : r + 1 ≤ j  ⊢ (if j = 0 then Real.exp x else if j < r then lo j else 0) = 0 -/ rw [if_neg (by omega), if_neg (by omega)]⟩
  --> j : ℕ
  --> ⊢ 0 ≤ (fun j => …) j ∧ (fun j => if j = 0 then Real.exp x else if j < r then lo j else 0) j ≤ s.x j
  rcases j with _ | j
  --> ⊢ 0 ≤ … 0 ∧ … 0 ≤ s.x 0
  exacts [⟨Real.exp_nonneg x, h0⟩, h.1 (j + 1)]
lemma r_slack (h : Ls s r lo) (j : ℕ) (hn : n ≠ 0) (h1 : s.mom n ≤ u) (H : u + lo j ^ n ≤ Real.exp x ^ n + ∑ j ∈ range r, lo j ^ n) :
    s.x j ≤ Real.exp x := le_of_pow_le_pow_left₀ hn (Real.exp_nonneg _) (by linarith [Sp.slack h.1 hn r j])
lemma r_ext (h : Ls s r lo) (k : ℕ) (hn : n ≠ 0 ∧ n ≤ m) (h1 : s.mom n ≤ u) (hk : ∀ j < k, s.x j ≤ hi j)
    (H : u + lo k ^ n ≤ Real.exp y ^ n + ∑ j ∈ range r, lo j ^ n ∧
      ∑ j ∈ range r, lo j ^ m + ∑ j ∈ range k, (hi j ^ m - lo j ^ m) + Real.exp y ^ m - lo k ^ m ≤ v) : s.mom m ≤ v :=
  (Sp.extend h.1 hn.1 hn.2 h.2 hk (Real.exp_nonneg y) (by linarith [H.1])).trans H.2
lemma r_sch (hn : n ≠ 0 ∧ n ≤ m) (h1 : s.mom n ≤ u) (H : u ≤ Real.exp y ^ n ∧ Real.exp y ^ m ≤ v) : s.mom m ≤ v :=
  (s.schatten hn.1 hn.2 (Real.exp_nonneg y) (h1.trans H.1)).trans H.2
lemma r_block (h : Lst M r X (fun j => if j < r then lo j else 0) θ g k) (hs : M.IsSymm) (p j : ℕ) (hn : n = 2 * p + 2) (h1 : (sv M).mom n ≤ u)
    (H : Real.exp y < v ∧ u ≤ ∑ j ∈ range r, lo j ^ n + Real.exp y ^ n ∧
      ∀ i < r, i < j ∨ g i + k i * (θ i ^ 2 / v + Real.exp y) / (v - Real.exp y) ≤ v ^ 2) : (sv M).x j ≤ v := by
  subst hn
  --> h1 : (sv M).mom (2 * p + 2) ≤ u
  --> H : Real.exp y < v ∧ u ≤ ∑ j ∈ range r, lo j ^ (2 * p + 2) + Real.exp y ^ (2 * p + 2) ∧ …
  refine block hs h.con (Real.exp_pos y) H.1 h.lo h.g h.k (h1.trans (H.2.1.trans_eq ?_)) H.2.2
  --> ⊢ ∑ j ∈ range r, lo j ^ (2 * p + 2) + Real.exp y ^ (2 * p + 2) = ∑ j ∈ range r, (if j < r then lo j else 0) ^ (2 * p + 2) + Real.exp y ^ (2 * p + 2)
  exact congrArg (· + _) (sum_congr rfl fun j hj => by rw [if_pos (mem_range.1 hj)])
lemma r_ray (h : Triple s a b c) (h1 : a ≤ Real.exp u) (h2 : v ≤ b) (H : x * Real.exp u ≤ v) : x ≤ s.x 0 :=
  le_of_mul_le_mul_right (H.trans (h2.trans (h.ray.trans (mul_le_mul_of_nonneg_left h1 (s.nn 0))))) (Real.exp_pos u)
lemma r_norm (h : Triple s a b c) (h1 : a ≤ Real.exp u) (h2 : s.x 0 ≤ v) (H : v ^ 2 * Real.exp u ≤ x) : c ≤ x := by
  have := s.nn 0
  --> this : 0 ≤ s.x 0
  grw [h.norm, h1, h2, H]
lemma r_temple (h : Triple s a b c) (h0 : a ≤ u) (h1 : v ≤ b) (h2 : c ≤ w) (h3 : s.x 1 ≤ Real.exp y)
    (H : Real.exp y ≤ Real.exp x ∧ w + Real.exp y * Real.exp x * u < (Real.exp y + Real.exp x) * v) : s.x 0 ≤ Real.exp x :=
  h.temple h3 H.1 (by grw [h0, h2, ← h1]; /-> ⊢ w + Real.exp y * Real.exp x * u < (Real.exp y + Real.exp x) * v -/ exact H.2)
lemma all_succ {P : ℕ → Prop} (n) (h : ∀ j < n, P j) (g : P n) : ∀ j < n + 1, P j := Nat.forall_lt_succ_right.2 ⟨h, g⟩

def TS (a b : ℕ) : Sp := sv (layT (IA (a - 1) (b - 1)) 1)
abbrev Ev (n : ℕ) : Prop := n % 2 = 0 ∧ n ≠ 0
lemma mom_ev (hs : M.IsSymm) (h : Ev n) : (sv M).mom n = (M ^ (n - 1 + 1)).trace := by
  obtain ⟨k, rfl⟩ : ∃ k, n = 2 * k + 2 := ⟨n / 2 - 1, by unfold Ev at h; /-> h : n % 2 = 0 ∧ n ≠ 0  ⊢ n = 2 * (n / 2 - 1) + 2 -/ omega⟩
  --> ⊢ (sv M).mom (2 * k + 2) = (M ^ (2 * k + 2 - 1 + 1)).trace
  exact mom_sv hs k
def Z3 (a b c : ℕ) : ℝ := cnt (IA (a - 1) (b - 1)) (c - 1)
lemma Z3_a (a b c) : Z3 a b c = Z3 b a c := by rw [Z3, cnt_swap, Z3]
lemma Z3_b (a b c) : Z3 a b c = Z3 a c b := by rw [Z3, cnt_swap2, Z3]
lemma TS_mom (a b c) (h : Ev c) : (TS a b).mom c = Z3 a b c := by
  rw [TS, mom_ev (layT_symm _ _) h, layT_trace, one_pow, one_mul, Z3]
lemma upper_Z3 (a b c : ℕ) {A B C : ℕ} (e : A = 2 * a + 1 + 1 ∧ B = 2 * b + 1 + 1 ∧ C = 2 * c + 1 + 1) (hx : 0 ≤ x)
    (h : Z3 A B C ≤ Real.exp ((A * B * C : ℕ) * x)) : value ≤ x := by
  obtain ⟨rfl, rfl, rfl⟩ := e
  --> h : Z3 (2 * a + 1 + 1) (2 * b + 1 + 1) (2 * c + 1 + 1) ≤ Real.exp (↑((2 * a + 1 + 1) * (2 * b + 1 + 1) * (2 * c + 1 + 1)) * x)
  rw [Z3, Nat.add_sub_cancel, Nat.add_sub_cancel, Nat.add_sub_cancel] at h
  --> h : ↑(cnt (IA (2 * a + 1) (2 * b + 1)) (2 * c + 1)) ≤ …
  refine value_upper (a + b + c) (fun n hn => ?_) hx
  --> n : ℕ;  hn : n ≥ a + b + c
  --> ⊢ ↑(cnt (IA (2 * n + 1) (2 * n + 1)) (2 * n + 1)) ≤ Real.exp (x * (2 * ↑n + 2) ^ 3)
  have h1 := sch3 (k := a) (n := n) (by omega) ((2 * b + 2) * (2 * c + 2) * x) (h.trans_eq (by apply congrArg; push_cast; /-> ⊢ (2 * ↑a + 1 + 1) * (2 * ↑b + 1 + 1) * (2 * ↑c + 1 + 1) * x = (2 * ↑a + 2) * ((2 * ↑b + 2) * (2 * ↑c + 2) * x) -/ ring))
  --> h1 : ↑(cnt (IA (2 * b + 1) (2 * n + 1)) (2 * c + 1)) ≤ Real.exp (↑(2 * n + 2) * ((2 * ↑b + 2) * (2 * ↑c + 2) * x))
  have h2 := sch3 (k := b) (n := n) (by omega) ((2 * n + 2) * (2 * c + 2) * x) (h1.trans_eq (by apply congrArg; push_cast; /-> ⊢ (2 * ↑n + 2) * ((2 * ↑b + 2) * (2 * ↑c + 2) * x) = (2 * ↑b + 2) * ((2 * ↑n + 2) * (2 * ↑c + 2) * x) -/ ring))
  --> h2 : ↑(cnt (IA (2 * n + 1) (2 * n + 1)) (2 * c + 1)) ≤ Real.exp (↑(2 * n + 2) * ((2 * ↑n + 2) * (2 * ↑c + 2) * x))
  rw [cnt_swap2, cnt_swap] at h2
  --> h2 : ↑(cnt (IA (2 * c + 1) (2 * n + 1)) (2 * n + 1)) ≤ Real.exp (↑(2 * n + 2) * ((2 * ↑n + 2) * (2 * ↑c + 2) * x))
  exact (sch3 (k := c) (n := n) (by omega) ((2 * n + 2) ^ 2 * x) (h2.trans_eq (by apply congrArg; push_cast; ring))).trans_eq
    (by apply congrArg; push_cast; /-> ⊢ (2 * ↑n + 2) * ((2 * ↑n + 2) ^ 2 * x) = x * (2 * ↑n + 2) ^ 3 -/ ring)

def sw (q : ℕ) (A : ℕ → ℕ → ℕ) : Wt (Fin q) Unit := fun a b c e _ _ _ _ => iv (A a b = 0) * iv (A a c = 0) * iv (A b e = 0) * iv (A c e = 0)
def sF (q χ : ℕ) (G : ℕ → ℕ → ℕ → ℕ → ℝ) : MPS (Fin q) Unit (Fin χ) := fun s t _ => of fun x y => G s t x y
def RS (q : ℕ) (A : ℕ → ℕ → ℕ) (a : ℕ) : Sp := sv (ringM (sw q A) (a - 1))
variable {q χ : ℕ} {A : ℕ → ℕ → ℕ} {G : ℕ → ℕ → ℕ → ℕ → ℝ}
lemma sw_sym (h : ∀ a b, A a b = A b a) : Sym (fun _ _ _ => 1) (sw q A) :=
  ⟨by simp, fun _ _ _ _ _ _ _ _ => by unfold sw; ring, fun a b c e _ _ _ _ => by unfold sw; rw [h a b, h c e]; /-> ⊢ iv (A ↑b ↑a = 0) * iv (A ↑a ↑c = 0) * iv (A ↑b ↑e = 0) * iv (A ↑e ↑c = 0) = 1 * 1 * (iv (A ↑b ↑a = 0) * iv (A ↑b ↑e = 0) * iv (A ↑a ↑c = 0) * iv (A ↑e ↑c = 0)) -/ ring⟩
lemma sF_sym (h : ∀ s t x y, G s t x y = G t s y x) : MSym (fun _ _ _ => 1) (sF q χ G) := fun _ _ _ _ _ => (h ..).trans (one_mul _).symm
lemma RS_mom (hs : Sym (fun _ _ _ => 1) (sw q A)) (n : ℕ) (B : ℕ → ℕ → ℕ) (hA : ∀ a b, A a b = ∑ k ∈ range (n + 1), B a k * B b k)
    (h1 : (fun (a : Fin q) (k : Fin (n + 1)) => B a k != 0).Injective)
    (h2 : ∀ g : Fin (n + 1) → Bool, (∀ k, Ok (g k) (g (k + 1))) ↔ ∃ a : Fin q, (fun k : Fin (n + 1) => B a k != 0) = g)
    (hm : m = n + 1) (a b) (h : Ev b) : (RS q A a).mom b = Z3 a b m := by
  subst hm
  --> ⊢ (RS q A a).mom b = Z3 a b (n + 1)
  rw [RS, mom_ev (hs.ring _) h, ring_trace, slab_Z (w := sw q A) (z := 1) _ h1 h2 rfl, one_pow, one_mul, Z3, Nat.add_sub_cancel]
  --> ⊢ ∀ (a b c e : Fin q) (d u l r : Unit), sw q A a b c e d u l r = 1 * iv (∀ (k : Fin (n + 1)), Plaq (B ↑a ↑k != 0) (B ↑b ↑k != 0) (B ↑c ↑k != 0) (B ↑e ↑k != 0))
  intros
  --> a✝ b✝ c✝ e✝ : Fin q;  d✝ u✝ l✝ r✝ : Unit
  --> ⊢ sw q A a✝ b✝ c✝ e✝ d✝ u✝ l✝ r✝ = 1 * iv (∀ (k : Fin (n + 1)), Plaq (B ↑a✝ ↑k != 0) (B ↑b✝ ↑k != 0) (B ↑c✝ ↑k != 0) (B ↑e✝ ↑k != 0))
  have : ∀ a b, A a b = 0 ↔ ∀ k : Fin (n + 1), Ok (B a k != 0) (B b k != 0) := fun a b => by
    --> h : Ev b✝¹  ⊢ A a b = 0 ↔ ∀ (k : Fin (n + 1)), Ok (B a ↑k != 0) (B b ↑k != 0)
    rw [hA, sum_range]; /-> ⊢ ∑ i, B a ↑i * B b ↑i = 0 ↔ ∀ (k : Fin (n + 1)), Ok (B a ↑k != 0) (B b ↑k != 0) -/ simp [or_iff_not_imp_left]
  simp only [sw, this, Plaq, forall_and, iv_and]; ring
lemma RS_tri {p} {F : MPS (Fin q) Unit (Fin χ)} (hs : Sym p (sw q A)) (hF : MSym p F) (a) (h : Ev a) :
    Triple (RS q A a) ((sv (pairM F F)).mom a) ((sv (pairM (app (sw q A) F) F)).mom a) ((sv (pairM (app (sw q A) F) (app (sw q A) F))).mom a) := by
  rw [mom_ev (hs.pair hF hF) h, mom_ev (hs.pair (hs.app hF) hF) h, mom_ev (hs.pair (hs.app hF) (hs.app hF)) h,
    ← ringV_dot, ← ringV_dot, ← ringV_dot, ← ringV_app hs]
  --> ⊢ Triple (RS q A a) (ringV F (a - 1) ⬝ᵥ ringV F (a - 1)) (ringM (sw q A) (a - 1) *ᵥ ringV F (a - 1) ⬝ᵥ ringV F (a - 1)) (ringM (sw q A) (a - 1) *ᵥ ringV F (a - 1) ⬝ᵥ ringM (sw q A) (a - 1) *ᵥ ringV F (a - 1))
  exact triple_sv (hs.ring _) _
lemma ite_iv (P) [Decidable P] (x : ℝ) : (if P then x else 0.0) = iv P * x := by by_cases h : P <;> norm_num [h]
lemma mom4 (hs : M.IsSymm) : (sv M).mom 4 = (M * M * (M * M)).trace := by
  rw [mom_sv hs 1]; /-> ⊢ (M ^ (2 * 1 + 2)).trace = (M * M * (M * M)).trace -/ simp only [pow_succ, pow_zero, Nat.mul_one, one_mul, mul_assoc]
lemma mom4_pair (hs : (pairM (sF q χ G) (sF q χ G)).IsSymm) : (sv (pairM (sF q χ G) (sF q χ G))).mom 4 =
    ∑ s ∈ range q, ∑ t ∈ range q, ∑ g ∈ range q, ∑ h ∈ range q, (∑ x ∈ range χ, ∑ y ∈ range χ,
      (∑ z ∈ range χ, G s g x z * G g t z y) * ∑ z ∈ range χ, G t h y z * G h s z x) ^ 2 := by
  rw [mom4 hs, pair_two, pair_sq]
  --> ⊢ ∑ s, ∑ t, ∑ g, ∑ h, (∑ c, two (sF q χ G) s t g c.1 c.2 * two (sF q χ G) t s h c.2 c.1) ^ 2 = …
  simp only [sum_range, Fintype.sum_prod_type, Fintype.sum_unique, two, mul_apply, sF, of_apply]
def e4 : Fin 2401 ≃ (Fin 4 → Fin 7 × Unit) :=
  (finFunctionFinEquiv (m := 7) (n := 4)).symm.trans (Equiv.piCongrRight fun _ => (Equiv.prodPUnit _).symm)
lemma ring4 (D : ℕ → ℕ → ℕ) (hD : ∀ x i, D x i = x / 7 ^ (i % 4) % 7) (x y) : ringM (sw 7 A) 3 (e4 x) (e4 y) =
    (∏ i ∈ range 4, (1 - A (D x i) (D x (i + 1))) * (1 - A (D x i) (D y i)) * (1 - A (D x (i + 1)) (D y (i + 1))) * (1 - A (D y i) (D y (i + 1))) : ℕ) := by
  have h : ∀ n : ℕ, iv (n = 0) = (1 - n : ℕ) := fun n => by cases n <;> simp
  have e : ∀ x i, (e4 x i).1.1 = x / 7 ^ i.1 % 7 := fun _ _ => rfl
  rw [prod_range, ringM, of_apply, Fintype.sum_unique, Nat.cast_prod]
  --> ⊢ ∏ i, sw 7 A (e4 x i).1 (e4 x (i + 1)).1 (e4 y i).1 (e4 y (i + 1)).1 (e4 x i).2 (e4 y i).2 (default i) (default (i + 1)) = ∏ i, ↑((1 - A (D ↑x ↑i) (D (↑x) (↑i + 1))) * (1 - A (D ↑x ↑i) (D ↑y ↑i)) * (1 - A (D (↑x) (↑i + 1)) (D (↑y) (↑i + 1))) * (1 - A (D ↑y ↑i) (D (↑y) (↑i + 1))))
  refine prod_congr rfl fun i _ => ?_
  --> i : Fin (3 + 1);  x✝ : i ∈ univ
  --> ⊢ sw 7 A (e4 x i).1 (e4 x (i + 1)).1 (e4 y i).1 (e4 y (i + 1)).1 (e4 x i).2 (e4 y i).2 (default i) (default (i + 1)) = ↑((1 - A (D ↑x ↑i) (D (↑x) (↑i + 1))) * (1 - A (D ↑x ↑i) (D ↑y ↑i)) * (1 - A (D (↑x) (↑i + 1)) (D (↑y) (↑i + 1))) * (1 - A (D ↑y ↑i) (D (↑y) (↑i + 1))))
  simp only [sw, h, e, hD, Nat.cast_mul, Nat.mod_eq_of_lt i.2]; rfl
lemma mom4_nat (hs : M.IsSymm) (e : Fin n ≃ V) (N : ℕ → ℕ → ℕ) (h : ∀ x y, M (e x) (e y) = N x y) (R : ℕ → ℕ) (hR : ∀ x, R x = ∑ y ∈ range n, N x y) :
    (sv M).mom 4 = (∑ x ∈ range n, ∑ y ∈ range n, if R x * R y = 0 then 0 else (∑ z ∈ range n, N x z * N y z) ^ 2 : ℕ) := by
  have : ∀ x y, (if R x * R y = 0 then 0 else (∑ z ∈ range n, N x z * N y z) ^ 2) = (∑ z ∈ range n, N x z * N y z) * ∑ z ∈ range n, N y z * N x z := fun x y => by
    --> x y : ℕ
    --> ⊢ (if R x * R y = 0 then 0 else (∑ z ∈ range n, N x z * N y z) ^ 2) = (∑ z ∈ range n, N x z * N y z) * ∑ z ∈ range n, N y z * N x z
    simp only [mul_comm (N y _), sq, ite_eq_right_iff, mul_eq_zero, hR, sum_eq_zero_iff]
    --> ⊢ ((∀ i ∈ range n, N x i = 0) ∨ ∀ i ∈ range n, N y i = 0) → 0 = (∑ z ∈ range n, N x z * N y z) * ∑ z ∈ range n, N x z * N y z
    rintro (h | h) <;> rw [sum_eq_zero fun z hz => by simp [h z hz], Nat.zero_mul]
  have e2 : M * M = M * Mᵀ := by rw [hs]
  simp only [this, mom4 hs, e2]
  --> ⊢ (M * Mᵀ * (M * Mᵀ)).trace = ↑(∑ x ∈ range n, ∑ x_1 ∈ range n, (∑ z ∈ range n, N x z * N x_1 z) * ∑ z ∈ range n, N x_1 z * N x z)
  simp only [trace, diag_apply, mul_apply, transpose_apply, ← e.sum_comp, h, sum_range, Nat.cast_sum, Nat.cast_mul]
end HC

end
end

section -- H.Open

open Finset Matrix
noncomputable section
namespace HC
set_option maxHeartbeats 100000
variable {q : ℕ} {A : ℕ → ℕ → ℕ}
def e5 : Fin 625 ≃ (Fin 4 → Fin 5 × Unit) :=
  (finFunctionFinEquiv (m := 5) (n := 4)).symm.trans (Equiv.piCongrRight fun _ => (Equiv.prodPUnit _).symm)
lemma ring5 (D : ℕ → ℕ → ℕ) (hD : ∀ x i, D x i = x / 5 ^ (i % 4) % 5) (x y) : ringM (sw 5 A) 3 (e5 x) (e5 y) =
    (∏ i ∈ range 4, (1 - A (D x i) (D x (i + 1))) * (1 - A (D x i) (D y i)) * (1 - A (D x (i + 1)) (D y (i + 1))) * (1 - A (D y i) (D y (i + 1))) : ℕ) := …  -- left out, as it's much like another proof
lemma RS_swap {p} (hs : Sym p (sw q A)) (a b) (ha : Ev a) (hb : Ev b) : (RS q A a).mom b = (RS q A b).mom a := by
  rw [RS, RS, mom_ev (hs.ring _) ha, mom_ev (hs.ring _) hb, ring_trace, ring_trace, hs.swap]
def ZO (a b n : ℕ) : ℝ := ∑ σ : Fin (n + 1) → Gr a b → Bool, ∏ k : Fin n, layT (IA a b) 1 (σ k.castSucc) (σ k.succ)
lemma open_Z (q : ℕ) (A : ℕ → ℕ → ℕ) (n : ℕ) (B : ℕ → ℕ → ℕ) (hA : ∀ a b, A a b = ∑ k ∈ range (n + 1), B a k * B b k)
    (h1 : (fun (a : Fin q) (k : Fin (n + 1)) => B a k != 0).Injective)
    (h2 : ∀ g : Fin (n + 1) → Bool, (∀ k : Fin n, Ok (g k.castSucc) (g k.succ)) ↔ ∃ a : Fin q, (fun k : Fin (n + 1) => B a k != 0) = g)
    (h3 : ∀ k : Fin (n + 1), ∃ j : Fin n, j.castSucc = k ∨ j.succ = k) (a b) : Z2 (sw q A) a b = ZO a b n := by
  have hw : ∀ a b c e d u l r, sw q A a b c e d u l r = iv (∀ k : Fin (n + 1), Plaq (B a k != 0) (B b k != 0) (B c k != 0) (B e k != 0)) := by
    intros
    --> a✝ b✝ c✝ e✝ : Fin q;  d✝ u✝ l✝ r✝ : Unit
    --> ⊢ sw q A a✝ b✝ c✝ e✝ d✝ u✝ l✝ r✝ = iv (∀ (k : Fin (n + 1)), Plaq (B ↑a✝ ↑k != 0) (B ↑b✝ ↑k != 0) (B ↑c✝ ↑k != 0) (B ↑e✝ ↑k != 0))
    have : ∀ a b, A a b = 0 ↔ ∀ k : Fin (n + 1), Ok (B a k != 0) (B b k != 0) := fun a b => by
      --> ⊢ A a b = 0 ↔ ∀ (k : Fin (n + 1)), Ok (B a ↑k != 0) (B b ↑k != 0)
      rw [hA, sum_range]; simp [or_iff_not_imp_left]
    simp only [sw, this, Plaq, forall_and, iv_and]; ring
  simp only [Z2, ZO, amp, hw, layT, of_apply, one_mul, iv_all]
  --> ⊢ ∑ c, iv (∀ (v : Gr a b) (k : Fin (n + 1)), Plaq (B ↑(c v).1 ↑k != 0) (B ↑(c (v.1 + 1, v.2)).1 ↑k != 0) (B ↑(c (v.1, v.2 + 1)).1 ↑k != 0) (B ↑(c (v.1 + 1, v.2 + 1)).1 ↑k != 0)) = ∑ x, iv (∀ (v : Fin n), IA a b (x v.castSucc) ∧ IA a b (x v.succ) ∧ ∀ (v_1 : Gr a b), Ok (x v.castSucc v_1) (x v.succ v_1))
  refine (fiber_sum (fun (s : Fin q × Unit × Unit) (k : Fin (n + 1)) => B s.1 k != 0) (fun g => ∀ k : Fin n, Ok (g k.castSucc) (g k.succ))
    (fun _ _ h => Prod.ext (h1 h) (Subsingleton.elim ..)) (fun g => by rw [h2]; /-> g : Fin (n + 1) → Bool  ⊢ (∃ a, (fun k => B ↑a ↑k != 0) = g) ↔ ∃ s, (fun k => B ↑s.1 ↑k != 0) = g -/ simp)
    fun g : Gr a b → _ => iv (∀ v k, Plaq (g v k) (g (v.1 + 1, v.2) k) (g (v.1, v.2 + 1) k) (g (v.1 + 1, v.2 + 1) k))).trans ?_
  --> ⊢ ∑ g, iv (∀ (v : Gr a b) (k : Fin n), Ok (g v k.castSucc) (g v k.succ)) * iv (∀ (v : Gr a b) (k : Fin (n + 1)), Plaq (g v k) (g (v.1 + 1, v.2) k) (g (v.1, v.2 + 1) k) (g (v.1 + 1, v.2 + 1) k)) = …
  refine Fintype.sum_equiv (Equiv.piComm _) _ _ fun g => ?_
  --> g : Gr a b → Fin (n + 1) → Bool
  --> ⊢ … = iv (∀ (v : Fin n), IA a b ((Equiv.piComm fun a b => Bool) g v.castSucc) ∧ IA a b ((Equiv.piComm fun a b => Bool) g v.succ) ∧ ∀ (v_1 : Gr a b), Ok ((Equiv.piComm fun a b => Bool) g v.castSucc v_1) ((Equiv.piComm fun a b => Bool) g v.succ v_1))
  rw [← iv_and]
  --> ⊢ iv (… ∧ ∀ (v : Gr a b) (k : Fin (n + 1)), …) = …
  refine congrArg iv (propext ⟨fun h k => ⟨fun v => h.2 v _, fun v => h.2 v _, fun v => h.1 v k⟩, fun h => ⟨fun v k => (h k).2.2 v, fun v k => ?_⟩⟩)
  --> h : ∀ (v : Fin n), IA a b ((Equiv.piComm fun a b => Bool) g v.castSucc) ∧ IA a b ((Equiv.piComm fun a b => Bool) g v.succ) ∧ ∀ (v_1 : Gr a b), Ok ((Equiv.piComm fun a b => Bool) g v.castSucc v_1) ((Equiv.piComm fun a b => Bool) g v.succ v_1)
  --> v : Gr a b;  k : Fin (n + 1)
  --> ⊢ Plaq (g v k) (g (v.1 + 1, v.2) k) (g (v.1, v.2 + 1) k) (g (v.1 + 1, v.2 + 1) k)
  obtain ⟨j, rfl | rfl⟩ := h3 k
  --> j : Fin n
  --> ⊢ Plaq (g v j.castSucc) (g (v.1 + 1, v.2) j.castSucc) (g (v.1, v.2 + 1) j.castSucc) (g (v.1 + 1, v.2 + 1) j.castSucc)
  exacts [(h j).1 v, (h j).2.1 v]
lemma walk_sum {V : Type} [Fintype V] [DecidableEq V] (M : Matrix V V ℝ) (n : ℕ) :
    ∑ σ : Fin (n + 1) → V, ∏ k : Fin n, M (σ k.castSucc) (σ k.succ) = 1 ⬝ᵥ (M ^ n) *ᵥ 1 := by
  simpa [trace, mul_apply, dotProduct, mulVec] using (path_sum n (fun _ => M) (of fun _ _ => 1)).symm
lemma Eig.pow {V : Type} [Fintype V] [DecidableEq V] {M : Matrix V V ℝ} (E : Eig M) (k : ℕ) (u v) : u ⬝ᵥ (M ^ k) *ᵥ v = ∑ i ∈ range E.n, E.l i ^ k * ((E.e i ⬝ᵥ u) * (E.e i ⬝ᵥ v)) := by
  rw [E.pars]
  --> ⊢ ∑ i ∈ range E.n, E.e i ⬝ᵥ u * E.e i ⬝ᵥ M ^ k *ᵥ v = ∑ i ∈ range E.n, E.l i ^ k * (E.e i ⬝ᵥ u * E.e i ⬝ᵥ v)
  refine sum_congr rfl fun i _ => ?_
  --> i : ℕ;  x✝ : i ∈ range E.n
  --> ⊢ E.e i ⬝ᵥ u * E.e i ⬝ᵥ M ^ k *ᵥ v = E.l i ^ k * (E.e i ⬝ᵥ u * E.e i ⬝ᵥ v)
  induction k with
  --> ⊢ E.e i ⬝ᵥ u * E.e i ⬝ᵥ M ^ 0 *ᵥ v = E.l i ^ 0 * (E.e i ⬝ᵥ u * E.e i ⬝ᵥ v)
  | zero => simp
  --> ih : E.e i ⬝ᵥ u * E.e i ⬝ᵥ M ^ k *ᵥ v = E.l i ^ k * (E.e i ⬝ᵥ u * E.e i ⬝ᵥ v)
  --> ⊢ E.e i ⬝ᵥ u * E.e i ⬝ᵥ M ^ (k + 1) *ᵥ v = E.l i ^ (k + 1) * (E.e i ⬝ᵥ u * E.e i ⬝ᵥ v)
  | succ k ih => rw [pow_succ', ← mulVec_mulVec, E.eig]; /-> ⊢ E.e i ⬝ᵥ u * (E.l i * E.e i ⬝ᵥ M ^ k *ᵥ v) = E.l i ^ (k + 1) * (E.e i ⬝ᵥ u * E.e i ⬝ᵥ v) -/ linear_combination E.l i * ih

lemma pow_ray {V : Type} [Fintype V] [DecidableEq V] {M : Matrix V V ℝ} (hs : M.IsSymm) (v) :
    v ⬝ᵥ (M ^ 7) *ᵥ v ≤ (sv M).x 0 ^ 5 * (v ⬝ᵥ (M ^ 2) *ᵥ v) := by
  obtain ⟨E, hE⟩ := sv_eq hs
  --> E : Eig M;  hE : sv M = E.sp
  rw [hE, E.pow, E.pow, mul_sum]
  --> ⊢ ∑ i ∈ range E.n, E.l i ^ 7 * (E.e i ⬝ᵥ v * E.e i ⬝ᵥ v) ≤ ∑ i ∈ range E.n, E.sp.x 0 ^ 5 * (E.l i ^ 2 * (E.e i ⬝ᵥ v * E.e i ⬝ᵥ v))
  refine sum_le_sum fun i _ => ?_
  --> i : ℕ;  x✝ : i ∈ range E.n
  --> ⊢ E.l i ^ 7 * (E.e i ⬝ᵥ v * E.e i ⬝ᵥ v) ≤ E.sp.x 0 ^ 5 * (E.l i ^ 2 * (E.e i ⬝ᵥ v * E.e i ⬝ᵥ v))
  have h : E.l i ^ 5 ≤ |E.l 0| ^ 5 := (le_abs_self _).trans ((abs_pow _ _).trans_le (pow_le_pow_left₀ (abs_nonneg _) (E.anti i.zero_le) 5))
  have := mul_le_mul_of_nonneg_right h (sq_nonneg (E.l i * (E.e i ⬝ᵥ v)))
  --> this : E.l i ^ 5 * (E.l i * E.e i ⬝ᵥ v) ^ 2 ≤ |E.l 0| ^ 5 * (E.l i * E.e i ⬝ᵥ v) ^ 2
  change _ ≤ |E.l 0| ^ 5 * _
  --> ⊢ E.l i ^ 7 * (E.e i ⬝ᵥ v * E.e i ⬝ᵥ v) ≤ |E.l 0| ^ 5 * (E.l i ^ 2 * (E.e i ⬝ᵥ v * E.e i ⬝ᵥ v))
  linarith
lemma open_ray {a b} {x y z : ℝ} (h1 : ZO a b 2 ≤ Real.exp x) (h2 : Real.exp y ≤ ZO a b 7) (h : (5 : ℕ) * z + x ≤ y) :
    Real.exp z ≤ (sv (layT (IA a b) 1)).x 0 := by
  rw [ZO, walk_sum] at h1 h2
  --> h1 : 1 ⬝ᵥ layT (IA a b) 1 ^ 2 *ᵥ 1 ≤ Real.exp x;  h2 : Real.exp y ≤ 1 ⬝ᵥ layT (IA a b) 1 ^ 7 *ᵥ 1
  rw [← Real.exp_le_exp, Real.exp_add, Real.exp_nat_mul] at h
  --> h : Real.exp z ^ 5 * Real.exp x ≤ Real.exp y
  exact le_of_pow_le_pow_left₀ (n := 5) (by omega) (Sp.nn ..) (le_of_mul_le_mul_right (h.trans (h2.trans ((pow_ray (layT_symm _ _) _).trans
    (mul_le_mul_of_nonneg_left h1 (pow_nonneg (Sp.nn ..) _))))) (Real.exp_pos x))
lemma lower_open {S T B : Type} [Fintype S] [DecidableEq S] [Fintype T] [DecidableEq T] [Fintype B] [DecidableEq B]
    {w0 : Wt S Unit} {w1 : Wt T Unit} {F : MPS T Unit B} {p0 p1} (s0 : Sym p0 w0) (s1 : Sym p1 w1) (sf : MSym p1 F)
    (z0 : ∀ a b, Z2 w0 a b = ZO a b 2) (z1 : ∀ a b, Z2 w1 a b = ZO a b 7) (m k : ℕ) (hm : m = 2 * k + 1 + 1) {x u c d : ℝ}
    (g0 : (sv (ringM w0 (m - 1))).x 0 ≤ Real.exp u) (g1 : (sv (pairM F F)).x 0 ≤ Real.exp d) (g2 : Real.exp c ≤ (sv (pairM (app w1 F) F)).x 0)
    (hx : 5 * x + (u + 0.000000001) / m + (d + 0.000000001) ≤ c) : x ≤ value := by
  obtain ⟨y, hy⟩ : ∃ y, u + 0.000000001 = m * y := ⟨(u + 0.000000001) / m, by subst hm; /-> g0 : (sv (ringM w0 (2 * k + 1 + 1 - 1))).x 0 ≤ Real.exp u;  hx : 5 * x + (u + 1e-9) / ↑(2 * k + 1 + 1) + (d + 1e-9) ≤ c  ⊢ u + 1e-9 = ↑(2 * k + 1 + 1) * ((u + 1e-9) / ↑(2 * k + 1 + 1)) -/ field_simp⟩
  replace g0 := g0.trans_lt (Real.exp_lt_exp.2 (show u < m * y by linarith))
  --> g0 : (sv (ringM w0 (m - 1))).x 0 < Real.exp (↑m * y)
  subst hm
  --> hx : 5 * x + (u + 1e-9) / ↑(2 * k + 1 + 1) + (d + 1e-9) ≤ c;  hy : u + 1e-9 = ↑(2 * k + 1 + 1) * y
  --> g0 : (sv (ringM w0 (2 * k + 1 + 1 - 1))).x 0 < Real.exp (↑(2 * k + 1 + 1) * y)
  rw [hy, mul_div_cancel_left₀ _ (by positivity)] at hx
  --> hx : 5 * x + y + (d + 1e-9) ≤ c
  rw [Nat.add_sub_cancel] at g0
  --> g0 : (sv (ringM w0 (2 * k + 1))).x 0 < Real.exp (↑(2 * k + 1 + 1) * y)
  refine value_lower fun N => ?_
  --> N : ℕ  ⊢ ∃ n ≥ N, Real.exp (x * ↑(n + 1) ^ 3) ≤ ↑(cnt (IA n n) n)
  obtain ⟨n, hn, h0, h1⟩ := ((Filter.eventually_ge_atTop (N + k)).and ((ev_trace (s0.ring _) g0).and
    (ev_trace (s1.pair sf sf) (l := Real.exp (d + 0.000000001)) (g1.trans_lt (by norm_num))))).exists
  --> n : ℕ;  hn : N + k ≤ n
  --> h0 : (ringM w0 (2 * k + 1) ^ (2 * n + 2)).trace ≤ Real.exp (↑(2 * k + 1 + 1) * y) ^ (2 * n + 2)
  --> h1 : (pairM F F ^ (2 * n + 2)).trace ≤ Real.exp (d + 1e-9) ^ (2 * n + 2)
  refine ⟨2 * n + 1, by omega, ?_⟩
  --> ⊢ Real.exp (x * ↑(2 * n + 1 + 1) ^ 3) ≤ ↑(cnt (IA (2 * n + 1) (2 * n + 1)) (2 * n + 1))
  have ray : ∀ {s a b c x y}, Triple s a b c → a ≤ Real.exp x → Real.exp y ≤ b → Real.exp (y - x) ≤ s.x 0 := fun t h1 h2 =>
    r_ray t h1 h2 (by rw [← Real.exp_add, sub_add_cancel])
  have h2 := le_trace (s1.pair (s1.app sf) sf) (Real.exp_nonneg _) g2 n
  --> h2 : Real.exp c ^ (2 * n + 2) ≤ (pairM (app w1 F) F ^ (2 * n + 2)).trace
  rw [← Real.exp_nat_mul] at h0 h1 h2
  --> h0 : (ringM w0 (2 * k + 1) ^ (2 * n + 2)).trace ≤ Real.exp (↑(2 * n + 2) * (↑(2 * k + 1 + 1) * y))
  --> h1 : (pairM F F ^ (2 * n + 2)).trace ≤ Real.exp (↑(2 * n + 2) * (d + 1e-9))
  --> h2 : Real.exp (↑(2 * n + 2) * c) ≤ (pairM (app w1 F) F ^ (2 * n + 2)).trace
  have h3 := ray (triple_sv (s1.ring (2 * n + 1)) (ringV F _)) ((ringV_dot ..).trans_le h1) (h2.trans_eq (by rw [ringV_app s1, ringV_dot]))
  --> h3 : Real.exp (↑(2 * n + 2) * c - ↑(2 * n + 2) * (d + 1e-9)) ≤ (sv (ringM w1 (2 * n + 1))).x 0
  have h4 := (le_trace (s1.ring _) (Real.exp_nonneg _) h3 n).trans_eq ((ring_trace w1 _ (2 * n + 1)).trans (z1 ..))
  --> h4 : Real.exp (↑(2 * n + 2) * c - ↑(2 * n + 2) * (d + 1e-9)) ^ (2 * n + 2) ≤ ZO (2 * n + 1) (2 * n + 1) 7
  have h5 := sch (s0.ring (2 * n + 1)) (k := k) (n := n) (by omega) ((2 * n + 2) * y) (by
    --> ⊢ (ringM w0 (2 * n + 1) ^ (2 * k + 1 + 1)).trace ≤ Real.exp (↑(2 * k + 2) * ((2 * ↑n + 2) * y))
    rw [ring_trace, s0.swap, ← ring_trace]; /-> ⊢ (ringM w0 (2 * k + 1) ^ (2 * n + 1 + 1)).trace ≤ Real.exp (↑(2 * k + 2) * ((2 * ↑n + 2) * y)) -/ exact h0.trans_eq (by apply congrArg; push_cast; /-> ⊢ (2 * ↑n + 2) * ((2 * ↑k + 1 + 1) * y) = (2 * ↑k + 2) * ((2 * ↑n + 2) * y) -/ ring))
  --> h5 : (ringM w0 (2 * n + 1) ^ (2 * n + 1 + 1)).trace ≤ Real.exp (↑(2 * n + 2) * ((2 * ↑n + 2) * y))
  rw [ring_trace, z0] at h5
  --> h5 : ZO (2 * n + 1) (2 * n + 1) 2 ≤ Real.exp (↑(2 * n + 2) * ((2 * ↑n + 2) * y))
  rw [← Real.exp_nat_mul] at h4
  --> h4 : Real.exp (↑(2 * n + 2) * (↑(2 * n + 2) * c - ↑(2 * n + 2) * (d + 1e-9))) ≤ ZO (2 * n + 1) (2 * n + 1) 7
  have t := open_ray (z := (2 * n + 2) ^ 2 * x) h5 h4 (by push_cast; /-> ⊢ 5 * ((2 * ↑n + 2) ^ 2 * x) + (2 * ↑n + 2) * ((2 * ↑n + 2) * y) ≤ (2 * ↑n + 2) * ((2 * ↑n + 2) * c - (2 * ↑n + 2) * (d + 1e-9)) -/ linear_combination (2 * n + 2 : ℝ) ^ 2 * hx)
  --> t : Real.exp ((2 * ↑n + 2) ^ 2 * x) ≤ (sv (layT (IA (2 * n + 1) (2 * n + 1)) 1)).x 0
  have h6 := (le_trace (layT_symm _ _) (Real.exp_nonneg _) t n).trans_eq (layT_trace _ _ (2 * n + 1))
  --> h6 : Real.exp ((2 * ↑n + 2) ^ 2 * x) ^ (2 * n + 2) ≤ 1 ^ (2 * n + 1 + 1) * ↑(cnt (IA (2 * n + 1) (2 * n + 1)) (2 * n + 1))
  rw [one_pow, one_mul, ← Real.exp_nat_mul] at h6
  --> h6 : Real.exp (↑(2 * n + 2) * ((2 * ↑n + 2) ^ 2 * x)) ≤ ↑(cnt (IA (2 * n + 1) (2 * n + 1)) (2 * n + 1))
  refine le_trans (Real.exp_le_exp.2 ?_) h6
  --> ⊢ x * ↑(2 * n + 1 + 1) ^ 3 ≤ ↑(2 * n + 2) * ((2 * ↑n + 2) ^ 2 * x)
  push_cast
  --> ⊢ x * (2 * ↑n + 1 + 1) ^ 3 ≤ (2 * ↑n + 2) * ((2 * ↑n + 2) ^ 2 * x)
  linarith
end HC

end
end

section -- O.Main


open Finset Matrix Numerics
noncomputable section
namespace HC
set_option maxHeartbeats 200000
lemma ofi {p : Prop} [Decidable p] (h : (if p then 1 else 0) = 1) : p := by simpa using h
lemma zz : (0.0 : ℝ) = 0 := by norm_num
lemma ws4 : Sym (fun _ _ _ => 1) (sw 5 A4) := sw_sym fun _ _ => sum_congr rfl fun _ _ => Nat.mul_comm ..
lemma fs4 : MSym (fun _ _ _ => 1) (sF 5 6 G4) := sF_sym fun _ _ _ _ => by rw [G4, G4, add_comm]

lemma sy40 : (pairM (sF 5 6 G4) (sF 5 6 G4)).IsSymm := ws4.pair fs4 fs4
lemma mv40 (j) : (pairM (sF 5 6 G4) (sF 5 6 G4)) *ᵥ (fun x => X40 j x.1 x.2.1 x.2.2) = fun x => Y40 j x.1 x.2.1 x.2.2 := by
  funext x
  --> x : Fin 5 × Fin 6 × Fin 6
  --> ⊢ (pairM (sF 5 6 G4) (sF 5 6 G4) *ᵥ fun x => X40 j ↑x.1 ↑x.2.1 ↑x.2.2) x = Y40 j ↑x.1 ↑x.2.1 ↑x.2.2
  simp only [mulVec, dotProduct, Fintype.sum_prod_type, Fintype.sum_unique, pairM, app, of_apply, sF, sw, Y40, ite_iv, iv_and, sum_range, mul_sum]
  all_goals exact sum_congr rfl fun _ _ => sum_congr rfl fun _ _ => sum_congr rfl fun _ _ => by ring
lemma lst40 (h : Facts) : Lst (pairM (sF 5 6 G4) (sF 5 6 G4)) 93 (fun j x => X40 j x.1 x.2.1 x.2.2) (fun j => if j < 93 then C40 0 j else 0) (C40 1) (C40 2) (C40 3) := by
  refine lst_mk sy40 (G0 := K0_40) (G1 := K1_40) (G2 := K2_40) (G3 := K3_40) (w := C40 4) ?_ ?_ ?_ rfl (by unfold rad; exact (h.1.1 0 Nat.one_pos))
  --> ⊢ ∀ i < 93, ∀ j < 93, ((fun x => X40 i ↑x.1 ↑x.2.1 ↑x.2.2) ⬝ᵥ fun x => X40 j ↑x.1 ↑x.2.1 ↑x.2.2) = K0_40 i j
  all_goals
    intro i _ j _
    simp only [mv40, K0_40, K1_40, K2_40]
    simp only [dotProduct, sum_range, Fintype.sum_prod_type, Fintype.sum_unique]
lemma sy41 : (pairM (app (sw 5 A4) (sF 5 6 G4)) (sF 5 6 G4)).IsSymm := ws4.pair (ws4.app fs4) fs4
lemma mv41 (j) : (pairM (app (sw 5 A4) (sF 5 6 G4)) (sF 5 6 G4)) *ᵥ (fun x => X41 j x.1 x.2.1.1 x.2.1.2.1 x.2.2) = fun x => Y41 j x.1 x.2.1.1 x.2.1.2.1 x.2.2 := by
  funext x
  --> x : Fin 5 × (Fin 5 × Fin 6 × Unit) × Fin 6
  --> ⊢ (pairM (app (sw 5 A4) (sF 5 6 G4)) (sF 5 6 G4) *ᵥ fun x => X41 j ↑x.1 ↑x.2.1.1 ↑x.2.1.2.1 ↑x.2.2) x = Y41 j ↑x.1 ↑x.2.1.1 ↑x.2.1.2.1 ↑x.2.2
  simp only [mulVec, dotProduct, Fintype.sum_prod_type, Fintype.sum_unique, pairM, app, of_apply, sF, sw, Y41, P41, ite_iv, iv_and, sum_range, mul_sum]
  refine sum_congr rfl fun _ _ => Eq.trans (sum_congr rfl fun _ _ => ?_) sum_comm
  --> x✝³ : Fin 5;  x✝² : x✝³ ∈ univ;  x✝¹ : Fin 5;  x✝ : x✝¹ ∈ univ
  --> ⊢ ∑ x_1, ∑ x_2, G4 ↑x.2.1.1 ↑x✝¹ ↑x.2.1.2.1 ↑x_1 * (iv (A4 ↑x.2.1.1 ↑x✝¹ = 0) * iv (A4 ↑x.2.1.1 ↑x.1 = 0) * iv (A4 ↑x✝¹ ↑x✝³ = 0) * iv (A4 ↑x.1 ↑x✝³ = 0)) * G4 ↑x.1 ↑x✝³ ↑x.2.2 ↑x_2 * X41 j ↑x✝³ ↑x✝¹ ↑x_1 ↑x_2 = ∑ y, ∑ i, iv (A4 ↑x.2.1.1 ↑x.1 = 0) * iv (A4 ↑x.1 ↑x✝³ = 0) * (G4 ↑x.1 ↑x✝³ ↑x.2.2 ↑y * (iv (A4 ↑x.2.1.1 ↑x✝¹ = 0) * iv (A4 ↑x✝¹ ↑x✝³ = 0) * (G4 ↑x.2.1.1 ↑x✝¹ ↑x.2.1.2.1 ↑i * X41 j ↑x✝³ ↑x✝¹ ↑i ↑y)))
  refine Eq.trans (sum_congr rfl fun _ _ => sum_congr rfl fun _ _ => ?_) sum_comm
  --> x✝⁶ : x✝⁷ ∈ univ;  x✝⁴ : x✝⁵ ∈ univ;  x✝³ x✝¹ : Fin 6
  --> ⊢ G4 ↑x.2.1.1 ↑x✝⁵ ↑x.2.1.2.1 ↑x✝³ * (iv (A4 ↑x.2.1.1 ↑x✝⁵ = 0) * iv (A4 ↑x.2.1.1 ↑x.1 = 0) * iv (A4 ↑x✝⁵ ↑x✝⁷ = 0) * iv (A4 ↑x.1 ↑x✝⁷ = 0)) * G4 ↑x.1 ↑x✝⁷ ↑x.2.2 ↑x✝¹ * X41 j ↑x✝⁷ ↑x✝⁵ ↑x✝³ ↑x✝¹ = iv (A4 ↑x.2.1.1 ↑x.1 = 0) * iv (A4 ↑x.1 ↑x✝⁷ = 0) * (G4 ↑x.1 ↑x✝⁷ ↑x.2.2 ↑x✝¹ * (iv (A4 ↑x.2.1.1 ↑x✝⁵ = 0) * iv (A4 ↑x✝⁵ ↑x✝⁷ = 0) * (G4 ↑x.2.1.1 ↑x✝⁵ ↑x.2.1.2.1 ↑x✝³ * X41 j ↑x✝⁷ ↑x✝⁵ ↑x✝³ ↑x✝¹)))
  ring
lemma lst41 (h : Facts) : Lst (pairM (app (sw 5 A4) (sF 5 6 G4)) (sF 5 6 G4)) 60 (fun j x => X41 j x.1 x.2.1.1 x.2.1.2.1 x.2.2) (fun j => if j < 60 then C41 0 j else 0) (C41 1) (C41 2) (C41 3) := by
  refine lst_mk sy41 (G0 := K0_41) (G1 := K1_41) (G2 := K2_41) (G3 := K3_41) (w := C41 4) ?_ ?_ ?_ rfl (by unfold rad; exact (h.1.2.1 0 Nat.one_pos))
  --> ⊢ ∀ i < 60, ∀ j < 60, ((fun x => X41 i ↑x.1 ↑x.2.1.1 ↑x.2.1.2.1 ↑x.2.2) ⬝ᵥ fun x => …) = K0_41 i j
  all_goals
    intro i _ j _
    simp only [mv41, K0_41, K1_41, K2_41]
    simp only [dotProduct, sum_range, Fintype.sum_prod_type, Fintype.sum_unique]
lemma sy42 : (pairM (app (sw 5 A4) (sF 5 6 G4)) (app (sw 5 A4) (sF 5 6 G4))).IsSymm := ws4.pair (ws4.app fs4) (ws4.app fs4)
lemma mv42 (j) : (pairM (app (sw 5 A4) (sF 5 6 G4)) (app (sw 5 A4) (sF 5 6 G4))) *ᵥ (fun x => X42 j x.1 x.2.1.1 x.2.1.2.1 x.2.2.1 x.2.2.2.1) = fun x => Y42 j x.1 x.2.1.1 x.2.1.2.1 x.2.2.1 x.2.2.2.1 := by
  funext x
  --> x : Fin 5 × (Fin 5 × Fin 6 × Unit) × Fin 5 × Fin 6 × Unit
  --> ⊢ (pairM (app (sw 5 A4) (sF 5 6 G4)) (app (sw 5 A4) (sF 5 6 G4)) *ᵥ fun x => X42 j ↑x.1 ↑x.2.1.1 ↑x.2.1.2.1 ↑x.2.2.1 ↑x.2.2.2.1) x = Y42 j ↑x.1 ↑x.2.1.1 ↑x.2.1.2.1 ↑x.2.2.1 ↑x.2.2.2.1
  simp only [mulVec, dotProduct, Fintype.sum_prod_type, Fintype.sum_unique, pairM, app, of_apply, sF, sw, Y42, P42, Q42, ite_iv, iv_and, sum_range, mul_sum]
  all_goals exact sum_congr rfl fun _ _ => sum_congr rfl fun _ _ => sum_congr rfl fun _ _ => sum_congr rfl fun _ _ => sum_congr rfl fun _ _ => by ring
lemma lst42 (h : Facts) : Lst (pairM (app (sw 5 A4) (sF 5 6 G4)) (app (sw 5 A4) (sF 5 6 G4))) 100 (fun j x => X42 j x.1 x.2.1.1 x.2.1.2.1 x.2.2.1 x.2.2.2.1) (fun j => if j < 100 then C42 0 j else 0) (C42 1) (C42 2) (C42 3) := …  -- left out, as it's much like another proof
lemma sy43 : (ringM (sw 5 A4) 3).IsSymm := ws4.ring 3
lemma n4 (x y) : (ringM (sw 5 A4) 3) (e5 x) (e5 y) = N4 x y := ring5 D4 (fun _ _ => rfl) x y
lemma mv43 (j) : (ringM (sw 5 A4) 3) *ᵥ (fun x => X43 j (e5.symm x)) = fun x => Y43 j (e5.symm x) := by
  funext x
  --> x : Fin (3 + 1) → Fin 5 × Unit
  --> ⊢ (ringM (sw 5 A4) 3 *ᵥ fun x => X43 j ↑(e5.symm x)) x = Y43 j ↑(e5.symm x)
  obtain ⟨x, rfl⟩ := e5.surjective x
  --> x : Fin 625  ⊢ (ringM (sw 5 A4) 3 *ᵥ fun x => X43 j ↑(e5.symm x)) (e5 x) = Y43 j ↑(e5.symm (e5 x))
  rw [mulVec, dotProduct, ← e5.sum_comp, Y43, sum_range]
  --> ⊢ ∑ i, ringM (sw 5 A4) 3 (e5 x) (e5 i) * X43 j ↑(e5.symm (e5 i)) = ∑ i, ↑(N4 ↑(e5.symm (e5 x)) ↑i) * X43 j ↑i
  simp only [n4, e5.symm_apply_apply]
lemma lst43 (h : Facts) : Lst (ringM (sw 5 A4) 3) 30 (fun j x => X43 j (e5.symm x)) (fun j => if j < 30 then C43 0 j else 0) (C43 1) (C43 2) (C43 3) := by
  refine lst_mk sy43 (G0 := K0_43) (G1 := K1_43) (G2 := K2_43) (G3 := K3_43) (w := C43 4) ?_ ?_ ?_ rfl (by unfold rad; exact (h.1.2.2.2.1 0 Nat.one_pos))
  --> ⊢ ∀ i < 30, ∀ j < 30, ((fun x => X43 i ↑(e5.symm x)) ⬝ᵥ fun x => X43 j ↑(e5.symm x)) = K0_43 i j
  all_goals
    intro i _ j _
    simp only [mv43, K0_43, K1_43, K2_43]
    simp only [dotProduct, sum_range, ← e5.sum_comp, e5.symm_apply_apply]
lemma ws6 : Sym (fun _ _ _ => 1) (sw 55 A6) := sw_sym fun _ _ => sum_congr rfl fun _ _ => Nat.mul_comm ..
lemma fs6 : MSym (fun _ _ _ => 1) (sF 55 4 G6) := sF_sym fun _ _ _ _ => by rw [G6, G6, add_comm]

lemma sy60 : (pairM (sF 55 4 G6) (sF 55 4 G6)).IsSymm := ws6.pair fs6 fs6
lemma mv60 (j) : (pairM (sF 55 4 G6) (sF 55 4 G6)) *ᵥ (fun x => X60 j x.1 x.2.1 x.2.2) = fun x => Y60 j x.1 x.2.1 x.2.2 := …  -- left out, as it's much like another proof
lemma lst60 (h : Facts) : Lst (pairM (sF 55 4 G6) (sF 55 4 G6)) 40 (fun j x => X60 j x.1 x.2.1 x.2.2) (fun j => if j < 40 then C60 0 j else 0) (C60 1) (C60 2) (C60 3) := …  -- left out, as it's much like another proof
lemma sy61 : (pairM (app (sw 55 A6) (sF 55 4 G6)) (sF 55 4 G6)).IsSymm := ws6.pair (ws6.app fs6) fs6
lemma mv61 (j) : (pairM (app (sw 55 A6) (sF 55 4 G6)) (sF 55 4 G6)) *ᵥ (fun x => X61 j x.1 x.2.1.1 x.2.1.2.1 x.2.2) = fun x => Y61 j x.1 x.2.1.1 x.2.1.2.1 x.2.2 := …  -- left out, as it's much like another proof
lemma lst61 (h : Facts) : Lst (pairM (app (sw 55 A6) (sF 55 4 G6)) (sF 55 4 G6)) 4 (fun j x => X61 j x.1 x.2.1.1 x.2.1.2.1 x.2.2) (fun j => if j < 4 then C61 0 j else 0) (C61 1) (C61 2) (C61 3) := …  -- left out, as it's much like another proof
lemma c0 (h : Facts) : (sv (pairM (sF 5 6 G4) (sF 5 6 G4))).mom 4 ≤ Real.exp (Numerics.val 0) :=
  (mom4_pair sy40).trans_le (h.1.2.2.2.2.2.2.1 0 Nat.one_pos)
lemma c95 (h : Facts) : (sv (pairM (sF 5 6 G4) (sF 5 6 G4))).x 0 ≤ Real.exp (Numerics.val 95) :=
  r_block (n := 4) (lst40 h) sy40 1 0 rfl (c0 h) (ofi ((blk40.eq_1 0 95 4 0).symm.trans (h.1.2.2.2.2.2.2.2.1 0 Nat.one_pos)))
lemma c96 (h : Facts) : (sv (pairM (sF 5 6 G4) (sF 5 6 G4))).x 1 ≤ Real.exp (Numerics.val 96) :=
  r_block (n := 4) (lst40 h) sy40 1 1 rfl (c0 h) (ofi ((blk40.eq_1 0 96 4 1).symm.trans (h.1.2.2.2.2.2.2.2.2.1 0 Nat.one_pos)))
lemma c97 (h : Facts) : (sv (pairM (sF 5 6 G4) (sF 5 6 G4))).x 2 ≤ Real.exp (Numerics.val 97) := …  -- left out, as it's much like another proof
lemma c98 (h : Facts) : (sv (pairM (sF 5 6 G4) (sF 5 6 G4))).x 3 ≤ Real.exp (Numerics.val 98) := …  -- left out, as it's much like another proof
lemma c99 (h : Facts) : (sv (pairM (sF 5 6 G4) (sF 5 6 G4))).x 4 ≤ Real.exp (Numerics.val 99) := …  -- left out, as it's much like another proof
lemma c100 (h : Facts) : (sv (pairM (sF 5 6 G4) (sF 5 6 G4))).x 5 ≤ Real.exp (Numerics.val 100) := …  -- left out, as it's much like another proof
lemma c101 (h : Facts) : (sv (pairM (sF 5 6 G4) (sF 5 6 G4))).x 6 ≤ Real.exp (Numerics.val 101) := …  -- left out, as it's much like another proof
lemma c102 (h : Facts) : (sv (pairM (sF 5 6 G4) (sF 5 6 G4))).x 7 ≤ Real.exp (Numerics.val 102) := …  -- left out, as it's much like another proof
lemma c103 (h : Facts) : (sv (pairM (sF 5 6 G4) (sF 5 6 G4))).x 8 ≤ Real.exp (Numerics.val 103) := …  -- left out, as it's much like another proof
lemma c104 (h : Facts) : (sv (pairM (sF 5 6 G4) (sF 5 6 G4))).x 9 ≤ Real.exp (Numerics.val 104) := …  -- left out, as it's much like another proof
lemma c105 (h : Facts) : (sv (pairM (sF 5 6 G4) (sF 5 6 G4))).x 10 ≤ Real.exp (Numerics.val 105) := …  -- left out, as it's much like another proof
lemma l2 (h : Facts) : Ls (sv (pairM (sF 5 6 G4) (sF 5 6 G4))) 93 lo2 := by unfold lo2; rw [zz]; /-> ⊢ Ls (sv (pairM (sF 5 6 G4) (sF 5 6 G4))) 93 fun j => if j < 93 then C40 0 j else 0 -/ exact ((lst40 h).ls sy40)
lemma c106 (h : Facts) : (sv (pairM (sF 5 6 G4) (sF 5 6 G4))).mom 28 ≤ Real.exp (Numerics.val 106) :=
  r_ext (hi := hi106) (l2 h) 11 (by decide) (c0 h) (all_succ 10 (all_succ 9 (all_succ 8 (all_succ 7 (all_succ 6 (all_succ 5 (all_succ 4 (all_succ 3 (all_succ 2 (all_succ 1 (all_succ 0 (fun _ g => absurd g (Nat.not_lt_zero _)) ((c95 h).trans_eq rfl)) ((c96 h).trans_eq rfl)) ((c97 h).trans_eq rfl)) ((c98 h).trans_eq rfl)) ((c99 h).trans_eq rfl)) ((c100 h).trans_eq rfl)) ((c101 h).trans_eq rfl)) ((c102 h).trans_eq rfl)) ((c103 h).trans_eq rfl)) ((c104 h).trans_eq rfl)) ((c105 h).trans_eq rfl)) (h.2.1.2.2.1 0 Nat.one_pos)
lemma l108 (h : Facts) : Ls (sv (pairM (app (sw 5 A4) (sF 5 6 G4)) (sF 5 6 G4))) 60 lo108 := by unfold lo108; rw [zz]; /-> ⊢ Ls (sv (pairM (app (sw 5 A4) (sF 5 6 G4)) (sF 5 6 G4))) 60 fun j => if j < 60 then C41 0 j else 0 -/ exact ((lst41 h).ls sy41)
lemma c112 (h : Facts) : Real.exp (Numerics.val 112) ≤ (sv (pairM (app (sw 5 A4) (sF 5 6 G4)) (sF 5 6 G4))).mom 28 :=
  le_trans (h.2.1.2.2.2.1 0 Nat.one_pos) (Sp.le_mom (n := 28) (l108 h).1 (by decide) 60)
lemma c114 (h : Facts) : (RS 5 A4 4).mom 4 ≤ Real.exp (Numerics.val 114) :=
  (mom4_nat sy43 e5 N4 n4 R4 fun _ => rfl).trans_le (h.2.1.2.2.2.2.1 0 Nat.one_pos)
lemma c116 (h : Facts) : (RS 5 A4 4).x 0 ≤ Real.exp (Numerics.val 116) := …  -- left out, as it's much like another proof
lemma c117 (h : Facts) : (sv (pairM (app (sw 5 A4) (sF 5 6 G4)) (app (sw 5 A4) (sF 5 6 G4)))).mom 4 ≤ Real.exp (Numerics.val 117) :=
  r_norm (RS_tri ws4 fs4 4 (by decide)) (c0 h) (c116 h) (h.2.1.2.2.2.2.2.2.1 0 Nat.one_pos)

-- Left out here: 10 repetitive declarations (c219, c220, c221, …, c228).
lemma c229 (h : Facts) : (sv (pairM (app (sw 5 A4) (sF 5 6 G4)) (app (sw 5 A4) (sF 5 6 G4)))).x 10 ≤ Real.exp (Numerics.val 229) :=
  r_block (n := 4) (lst42 h) sy42 1 10 rfl (c117 h) (ofi ((blk42.eq_1 117 229 4 10).symm.trans (h.2.2.1.2.1 0 Nat.one_pos)))

-- Left out here: 10 repetitive declarations (c230, c231, c232, …, c239).
lemma l119 (h : Facts) : Ls (sv (pairM (app (sw 5 A4) (sF 5 6 G4)) (app (sw 5 A4) (sF 5 6 G4)))) 100 lo119 := by unfold lo119; rw [zz]; /-> ⊢ Ls … 100 fun j => if j < 100 then C42 0 j else 0 -/ exact ((lst42 h).ls sy42)

-- Left out here: 21 repetitive declarations (c240, c272, c273, …, c291).
lemma l242 (h : Facts) : Ls (RS 5 A4 4) 30 lo242 := by unfold lo242; rw [zz]; /-> ⊢ Ls (RS 5 A4 4) 30 fun j => if j < 30 then C43 0 j else 0 -/ exact ((lst43 h).ls sy43)
lemma c292 (h : Facts) : (RS 5 A4 4).mom 6 ≤ Real.exp (Numerics.val 292) := …  -- left out, as it's much like another proof
lemma c294 (h : Facts) : (RS 5 A4 6).mom 4 ≤ Real.exp (Numerics.val 292) :=
  (RS_swap ws4 6 4 (by decide) (by decide)).trans_le (c292 h)

-- Left out here: 29 repetitive declarations (c296, c297, c298, …, c381).
lemma c383 (h : Facts) : Real.exp (Numerics.val 383) ≤ (RS 5 A4 6).x 0 :=
  r_ray (RS_tri ws4 fs4 6 (by decide)) (c323 h) (c381 h) (h.2.2.2.2.2.1.2.2.2.2.2.2.2.2.2.2.2.2.2.2.2.1 0 Nat.one_pos)
lemma c385 (h : Facts) : (sv (pairM (app (sw 5 A4) (sF 5 6 G4)) (app (sw 5 A4) (sF 5 6 G4)))).x 21 ≤ Real.exp (Numerics.val 385) := …  -- left out, as it's much like another proof
lemma c386 (h : Facts) : (sv (pairM (app (sw 5 A4) (sF 5 6 G4)) (app (sw 5 A4) (sF 5 6 G4)))).x 22 ≤ Real.exp (Numerics.val 386) := …  -- left out, as it's much like another proof
lemma c387 (h : Facts) : (sv (pairM (app (sw 5 A4) (sF 5 6 G4)) (app (sw 5 A4) (sF 5 6 G4)))).x 23 ≤ Real.exp (Numerics.val 387) := …  -- left out, as it's much like another proof
lemma c388 (h : Facts) : (sv (pairM (app (sw 5 A4) (sF 5 6 G4)) (app (sw 5 A4) (sF 5 6 G4)))).x 24 ≤ Real.exp (Numerics.val 388) := …  -- left out, as it's much like another proof
lemma c389 (h : Facts) : (sv (pairM (app (sw 5 A4) (sF 5 6 G4)) (app (sw 5 A4) (sF 5 6 G4)))).x 25 ≤ Real.exp (Numerics.val 389) := …  -- left out, as it's much like another proof
lemma c390 (h : Facts) : (sv (pairM (app (sw 5 A4) (sF 5 6 G4)) (app (sw 5 A4) (sF 5 6 G4)))).x 26 ≤ Real.exp (Numerics.val 390) := …  -- left out, as it's much like another proof
lemma c391 (h : Facts) : (sv (pairM (app (sw 5 A4) (sF 5 6 G4)) (app (sw 5 A4) (sF 5 6 G4)))).mom 6 ≤ Real.exp (Numerics.val 391) := …  -- left out, as it's much like another proof
lemma l384 (h : Facts) : Ls (RS 5 A4 6) 1 lo384 := Ls.top (ls_nil (lo := C40 0)) (c383 h)
lemma c393 (h : Facts) : (RS 5 A4 6).x 1 ≤ Real.exp (Numerics.val 393) :=
  r_slack (l384 h) 1 (by decide) (c294 h) (h.2.2.2.2.2.2.1.2.2.2.2.2.2.2.1 0 Nat.one_pos)
lemma c395 (h : Facts) : (RS 5 A4 6).x 0 ≤ Real.exp (Numerics.val 395) :=
  r_temple (RS_tri ws4 fs4 6 (by decide)) (c323 h) (c381 h) (c391 h) (c393 h) (h.2.2.2.2.2.2.1.2.2.2.2.2.2.2.2.1 0 Nat.one_pos)
lemma c397 (h : Facts) : (RS 5 A4 6).mom 8 ≤ Real.exp (Numerics.val 397) :=
  r_ext (hi := hi397) (l384 h) 1 (by decide) (c294 h) (all_succ 0 (fun _ g => absurd g (Nat.not_lt_zero _)) ((c395 h).trans_eq rfl)) (h.2.2.2.2.2.2.1.2.2.2.2.2.2.2.2.2.1 0 Nat.one_pos)
lemma c399 (h : Facts) : (RS 5 A4 8).mom 6 ≤ Real.exp (Numerics.val 397) :=
  (RS_swap ws4 8 6 (by decide) (by decide)).trans_le (c397 h)
lemma c401 (h : Facts) : (sv (pairM (sF 5 6 G4) (sF 5 6 G4))).x 38 ≤ Real.exp (Numerics.val 401) := …  -- left out, as it's much like another proof
lemma c402 (h : Facts) : (sv (pairM (sF 5 6 G4) (sF 5 6 G4))).x 39 ≤ Real.exp (Numerics.val 402) := …  -- left out, as it's much like another proof
lemma c403 (h : Facts) : (sv (pairM (sF 5 6 G4) (sF 5 6 G4))).mom 8 ≤ Real.exp (Numerics.val 403) := …  -- left out, as it's much like another proof
lemma c405 (h : Facts) : Real.exp (Numerics.val 405) ≤ (sv (pairM (app (sw 5 A4) (sF 5 6 G4)) (sF 5 6 G4))).mom 8 := …  -- left out, as it's much like another proof
lemma c407 (h : Facts) : Real.exp (Numerics.val 407) ≤ (RS 5 A4 8).x 0 := …  -- left out, as it's much like another proof
lemma c409 (h : Facts) : (sv (pairM (app (sw 5 A4) (sF 5 6 G4)) (app (sw 5 A4) (sF 5 6 G4)))).mom 8 ≤ Real.exp (Numerics.val 409) := …  -- left out, as it's much like another proof
lemma c411 (h : Facts) : (RS 5 A4 4).mom 8 ≤ Real.exp (Numerics.val 411) := …  -- left out, as it's much like another proof
lemma c413 (h : Facts) : (RS 5 A4 8).mom 4 ≤ Real.exp (Numerics.val 411) :=
  (RS_swap ws4 8 4 (by decide) (by decide)).trans_le (c411 h)
lemma l408 (h : Facts) : Ls (RS 5 A4 8) 1 lo408 := Ls.top (ls_nil (lo := C40 0)) (c407 h)
lemma c415 (h : Facts) : (RS 5 A4 8).x 1 ≤ Real.exp (Numerics.val 415) :=
  r_slack (l408 h) 1 (by decide) (c413 h) (h.2.2.2.2.2.2.2.1.2.1 0 Nat.one_pos)
lemma c417 (h : Facts) : (RS 5 A4 8).x 0 ≤ Real.exp (Numerics.val 417) := …  -- left out, as it's much like another proof
lemma c419 (h : Facts) : (RS 5 A4 8).mom 14 ≤ Real.exp (Numerics.val 419) := …  -- left out, as it's much like another proof
lemma c421 (h : Facts) : (RS 5 A4 14).mom 8 ≤ Real.exp (Numerics.val 419) :=
  (RS_swap ws4 14 8 (by decide) (by decide)).trans_le (c419 h)
lemma c423 (h : Facts) : (sv (pairM (sF 5 6 G4) (sF 5 6 G4))).x 40 ≤ Real.exp (Numerics.val 423) := …  -- left out, as it's much like another proof
lemma c424 (h : Facts) : (sv (pairM (sF 5 6 G4) (sF 5 6 G4))).x 41 ≤ Real.exp (Numerics.val 424) := …  -- left out, as it's much like another proof
lemma c425 (h : Facts) : (sv (pairM (sF 5 6 G4) (sF 5 6 G4))).x 42 ≤ Real.exp (Numerics.val 425) := …  -- left out, as it's much like another proof
lemma c426 (h : Facts) : (sv (pairM (sF 5 6 G4) (sF 5 6 G4))).mom 14 ≤ Real.exp (Numerics.val 426) := …  -- left out, as it's much like another proof
lemma c428 (h : Facts) : Real.exp (Numerics.val 428) ≤ (sv (pairM (app (sw 5 A4) (sF 5 6 G4)) (sF 5 6 G4))).mom 14 := …  -- left out, as it's much like another proof
lemma c430 (h : Facts) : Real.exp (Numerics.val 430) ≤ (RS 5 A4 14).x 0 :=
  r_ray (RS_tri ws4 fs4 14 (by decide)) (c426 h) (c428 h) (h.2.2.2.2.2.2.2.1.2.2.2.2.2.2.2.2.2.1 0 Nat.one_pos)
lemma c432 (h : Facts) : (sv (pairM (app (sw 5 A4) (sF 5 6 G4)) (app (sw 5 A4) (sF 5 6 G4)))).x 27 ≤ Real.exp (Numerics.val 432) := …  -- left out, as it's much like another proof
lemma c433 (h : Facts) : (sv (pairM (app (sw 5 A4) (sF 5 6 G4)) (app (sw 5 A4) (sF 5 6 G4)))).x 28 ≤ Real.exp (Numerics.val 433) := …  -- left out, as it's much like another proof
lemma c434 (h : Facts) : (sv (pairM (app (sw 5 A4) (sF 5 6 G4)) (app (sw 5 A4) (sF 5 6 G4)))).mom 14 ≤ Real.exp (Numerics.val 434) := …  -- left out, as it's much like another proof
lemma c436 (h : Facts) : (RS 5 A4 4).mom 14 ≤ Real.exp (Numerics.val 436) := …  -- left out, as it's much like another proof
lemma c438 (h : Facts) : (RS 5 A4 14).mom 4 ≤ Real.exp (Numerics.val 436) :=
  (RS_swap ws4 14 4 (by decide) (by decide)).trans_le (c436 h)
lemma l431 (h : Facts) : Ls (RS 5 A4 14) 1 lo431 := Ls.top (ls_nil (lo := C40 0)) (c430 h)
lemma c440 (h : Facts) : (RS 5 A4 14).x 1 ≤ Real.exp (Numerics.val 440) :=
  r_slack (l431 h) 1 (by decide) (c438 h) (h.2.2.2.2.2.2.2.1.2.2.2.2.2.2.2.2.2.2.2.2.2.2.1 0 Nat.one_pos)
lemma c442 (h : Facts) : (RS 5 A4 14).x 0 ≤ Real.exp (Numerics.val 442) := …  -- left out, as it's much like another proof
lemma c444 (h : Facts) : (RS 5 A4 14).mom 28 ≤ Real.exp (Numerics.val 444) := …  -- left out, as it's much like another proof
lemma c446 (h : Facts) : (RS 5 A4 28).mom 14 ≤ Real.exp (Numerics.val 444) :=
  (RS_swap ws4 28 14 (by decide) (by decide)).trans_le (c444 h)
lemma c448 (h : Facts) : Real.exp (Numerics.val 448) ≤ (RS 5 A4 28).x 0 :=
  r_ray (RS_tri ws4 fs4 28 (by decide)) (c106 h) (c112 h) (h.2.2.2.2.2.2.2.2.1.2.1 0 Nat.one_pos)
lemma l449 (h : Facts) : Ls (RS 5 A4 28) 1 lo449 := Ls.top (ls_nil (lo := C40 0)) (c448 h)
lemma c450 (h : Facts) : (RS 5 A4 28).x 1 ≤ Real.exp (Numerics.val 450) :=
  r_slack (l449 h) 1 (by decide) (c446 h) (h.2.2.2.2.2.2.2.2.1.2.2.1 0 Nat.one_pos)
lemma c452 (h : Facts) : (RS 5 A4 28).x 0 ≤ Real.exp (Numerics.val 452) := …  -- left out, as it's much like another proof
lemma c454 (h : Facts) : (sv (pairM (sF 55 4 G6) (sF 55 4 G6))).mom 4 ≤ Real.exp (Numerics.val 454) :=
  (mom4_pair sy60).trans_le (h.2.2.2.2.2.2.2.2.1.2.2.2.2.1 0 Nat.one_pos)
lemma c456 (h : Facts) : (sv (pairM (sF 55 4 G6) (sF 55 4 G6))).x 0 ≤ Real.exp (Numerics.val 456) := …  -- left out, as it's much like another proof
lemma fin (h : Facts) : (0.362287699 : ℝ) ≤ value := lower_open ws4 ws6 fs6 (open_Z 5 A4 2 B4 (fun _ _ => rfl) (by decide +kernel) (by decide +kernel) (by decide)) (open_Z 55 A6 7 B6 (fun _ _ => rfl) (by decide +kernel) (by decide +kernel) (by decide)) 28 13 rfl (c452 h) (c456 h) (le_trans (h.2.2.2.2.2.2.2.2.1.2.2.2.2.2.2.1 0 Nat.one_pos) ((if_pos (by decide : 0 < 4)).ge.trans (((lst61 h).ls sy61).1 0).2)) (h.2.2.2.2.2.2.2.2.1.2.2.2.2.2.2.2.1 0 Nat.one_pos)
end HC
theorem main : Facts → Lower (0.362287699) :=
  HC.fin

end
end
```

## Numerical facts for the upper bound

The proof assumes some finite numerical facts, as the proposition `Facts`, with their definitions in the namespace `Numerics`. They were checked in ball arithmetic by a generated program, which isn't shown.

## Proof for the upper bound

What is the same as in the lower bound's proof, or nearly so, is left out.

```lean
-- Left out here: 184 repetitive declarations (Eig, symm_dot, exists_eig, …, zz).
section
open Finset Matrix Numerics
noncomputable section
namespace HC
lemma ws4 : Sym (fun _ _ _ => 1) (sw 7 A4) := sw_sym fun _ _ => sum_congr rfl fun _ _ => Nat.mul_comm ..
lemma fs4 : MSym (fun _ _ _ => 1) (sF 7 5 G4) := sF_sym fun _ _ _ _ => by rw [G4, G4, add_comm]
lemma rm4 (a b) (h : Ev b) : (RS 7 A4 a).mom b = Z3 a b 4 :=
  RS_mom ws4 3 B4 (fun _ _ => rfl) (by decide +kernel) (by decide +kernel) rfl a b h
lemma sy40 : (pairM (sF 7 5 G4) (sF 7 5 G4)).IsSymm := ws4.pair fs4 fs4
lemma mv40 (j) : (pairM (sF 7 5 G4) (sF 7 5 G4)) *ᵥ (fun x => X40 j x.1 x.2.1 x.2.2) = fun x => Y40 j x.1 x.2.1 x.2.2 := …  -- left out, as it's much like another proof
lemma lst40 (h : Facts) : Lst (pairM (sF 7 5 G4) (sF 7 5 G4)) 88 (fun j x => X40 j x.1 x.2.1 x.2.2) (fun j => if j < 88 then C40 0 j else 0) (C40 1) (C40 2) (C40 3) := …  -- left out, as it's much like another proof
lemma sy41 : (pairM (app (sw 7 A4) (sF 7 5 G4)) (sF 7 5 G4)).IsSymm := ws4.pair (ws4.app fs4) fs4
lemma mv41 (j) : (pairM (app (sw 7 A4) (sF 7 5 G4)) (sF 7 5 G4)) *ᵥ (fun x => X41 j x.1 x.2.1.1 x.2.1.2.1 x.2.2) = fun x => Y41 j x.1 x.2.1.1 x.2.1.2.1 x.2.2 := …  -- left out, as it's much like another proof
lemma lst41 (h : Facts) : Lst (pairM (app (sw 7 A4) (sF 7 5 G4)) (sF 7 5 G4)) 40 (fun j x => X41 j x.1 x.2.1.1 x.2.1.2.1 x.2.2) (fun j => if j < 40 then C41 0 j else 0) (C41 1) (C41 2) (C41 3) := …  -- left out, as it's much like another proof
lemma sy42 : (pairM (app (sw 7 A4) (sF 7 5 G4)) (app (sw 7 A4) (sF 7 5 G4))).IsSymm := ws4.pair (ws4.app fs4) (ws4.app fs4)
lemma mv42 (j) : (pairM (app (sw 7 A4) (sF 7 5 G4)) (app (sw 7 A4) (sF 7 5 G4))) *ᵥ (fun x => X42 j x.1 x.2.1.1 x.2.1.2.1 x.2.2.1 x.2.2.2.1) = fun x => Y42 j x.1 x.2.1.1 x.2.1.2.1 x.2.2.1 x.2.2.2.1 := …  -- left out, as it's much like another proof
lemma lst42 (h : Facts) : Lst (pairM (app (sw 7 A4) (sF 7 5 G4)) (app (sw 7 A4) (sF 7 5 G4))) 100 (fun j x => X42 j x.1 x.2.1.1 x.2.1.2.1 x.2.2.1 x.2.2.2.1) (fun j => if j < 100 then C42 0 j else 0) (C42 1) (C42 2) (C42 3) := …  -- left out, as it's much like another proof
lemma sy43 : (ringM (sw 7 A4) 3).IsSymm := ws4.ring 3
lemma n4 (x y) : (ringM (sw 7 A4) 3) (e4 x) (e4 y) = N4 x y := ring4 D4 (fun _ _ => rfl) x y
lemma mv43 (j) : (ringM (sw 7 A4) 3) *ᵥ (fun x => X43 j (e4.symm x)) = fun x => Y43 j (e4.symm x) := …  -- left out, as it's much like another proof
lemma lst43 (h : Facts) : Lst (ringM (sw 7 A4) 3) 30 (fun j x => X43 j (e4.symm x)) (fun j => if j < 30 then C43 0 j else 0) (C43 1) (C43 2) (C43 3) := …  -- left out, as it's much like another proof
lemma ws6 : Sym (fun _ _ _ => 1) (sw 18 A6) := sw_sym fun _ _ => sum_congr rfl fun _ _ => Nat.mul_comm ..
lemma fs6 : MSym (fun _ _ _ => 1) (sF 18 4 G6) := sF_sym fun _ _ _ _ => by rw [G6, G6, add_comm]
lemma rm6 (a b) (h : Ev b) : (RS 18 A6 a).mom b = Z3 a b 6 :=
  RS_mom ws6 5 B6 (fun _ _ => rfl) (by decide +kernel) (by decide +kernel) rfl a b h
lemma sy60 : (pairM (sF 18 4 G6) (sF 18 4 G6)).IsSymm := ws6.pair fs6 fs6
lemma mv60 (j) : (pairM (sF 18 4 G6) (sF 18 4 G6)) *ᵥ (fun x => X60 j x.1 x.2.1 x.2.2) = fun x => Y60 j x.1 x.2.1 x.2.2 := …  -- left out, as it's much like another proof
lemma lst60 (h : Facts) : Lst (pairM (sF 18 4 G6) (sF 18 4 G6)) 100 (fun j x => X60 j x.1 x.2.1 x.2.2) (fun j => if j < 100 then C60 0 j else 0) (C60 1) (C60 2) (C60 3) := …  -- left out, as it's much like another proof
lemma sy61 : (pairM (app (sw 18 A6) (sF 18 4 G6)) (sF 18 4 G6)).IsSymm := ws6.pair (ws6.app fs6) fs6
lemma mv61 (j) : (pairM (app (sw 18 A6) (sF 18 4 G6)) (sF 18 4 G6)) *ᵥ (fun x => X61 j x.1 x.2.1.1 x.2.1.2.1 x.2.2) = fun x => Y61 j x.1 x.2.1.1 x.2.1.2.1 x.2.2 := …  -- left out, as it's much like another proof
lemma lst61 (h : Facts) : Lst (pairM (app (sw 18 A6) (sF 18 4 G6)) (sF 18 4 G6)) 24 (fun j x => X61 j x.1 x.2.1.1 x.2.1.2.1 x.2.2) (fun j => if j < 24 then C61 0 j else 0) (C61 1) (C61 2) (C61 3) := …  -- left out, as it's much like another proof

-- Left out here: 15 repetitive declarations (sy62, mv62, lst62, …, lst82).
lemma c0 (h : Facts) : (RS 7 A4 4).mom 4 ≤ Real.exp (Numerics.val 0) :=
  (mom4_nat sy43 e4 N4 n4 R4 fun _ => rfl).trans_le (h.1.2.2.2.2.2.2.2.2.2.2.1 0 Nat.one_pos)

-- Left out here: 13 repetitive declarations (c32, c33, c34, …, c44).
lemma l2 (h : Facts) : Ls (RS 7 A4 4) 30 lo2 := by unfold lo2; rw [zz]; exact ((lst43 h).ls sy43)
lemma c45 (h : Facts) : (RS 7 A4 4).mom 6 ≤ Real.exp (Numerics.val 45) := …  -- left out, as it's much like another proof
lemma c47 (h : Facts) : (RS 7 A4 6).mom 4 ≤ Real.exp (Numerics.val 45) :=
  (rm4 6 4 (by decide)).trans_le <| (Z3_a 6 4 4).trans_le <| (rm4 4 6 (by decide)).ge.trans (c45 h)

-- Left out here: 47 repetitive declarations (c49, c139, c140, …, l184).
lemma c224 (h : Facts) : Real.exp (Numerics.val 224) ≤ (sv (pairM (app (sw 7 A4) (sF 7 5 G4)) (sF 7 5 G4))).mom 6 := …  -- left out, as it's much like another proof
lemma c226 (h : Facts) : Real.exp (Numerics.val 226) ≤ (RS 7 A4 6).x 0 :=
  r_ray (RS_tri ws4 fs4 6 (by decide)) (c182 h) (c224 h) (h.2.2.2.2.1.2.2.2.2.2.2.2.1 0 Nat.one_pos)
lemma c228 (h : Facts) : (sv (pairM (app (sw 7 A4) (sF 7 5 G4)) (app (sw 7 A4) (sF 7 5 G4)))).mom 4 ≤ Real.exp (Numerics.val 228) := …  -- left out, as it's much like another proof

-- Left out here: 24 repetitive declarations (c330, c331, c332, …, l227).
lemma c353 (h : Facts) : (RS 7 A4 6).x 1 ≤ Real.exp (Numerics.val 353) :=
  r_slack (l227 h) 1 (by decide) (c47 h) (h.2.2.2.2.2.1.2.2.2.2.2.2.2.2.2.2.2.2.2.2.2.1 0 Nat.one_pos)
lemma c355 (h : Facts) : (RS 7 A4 6).x 0 ≤ Real.exp (Numerics.val 355) := …  -- left out, as it's much like another proof
lemma c357 (h : Facts) : (RS 7 A4 6).mom 6 ≤ Real.exp (Numerics.val 357) := …  -- left out, as it's much like another proof
lemma c359 (h : Facts) : (TS 6 6).mom 4 ≤ Real.exp (Numerics.val 357) :=
  (TS_mom 6 6 4 (by decide)).trans_le <| (rm4 6 6 (by decide)).ge.trans (c357 h)
lemma c360 (h : Facts) : (TS 4 6).mom 6 ≤ Real.exp (Numerics.val 357) :=
  (TS_mom 4 6 6 (by decide)).trans_le <| (Z3_a 4 6 6).trans_le <| (Z3_b 6 4 6).trans_le <| (TS_mom 6 6 4 (by decide)).ge.trans (c359 h)
lemma c361 (h : Facts) : (RS 18 A6 4).mom 6 ≤ Real.exp (Numerics.val 357) :=
  (rm6 4 6 (by decide)).trans_le <| (TS_mom 4 6 6 (by decide)).ge.trans (c360 h)
lemma c362 (h : Facts) : (RS 18 A6 6).mom 4 ≤ Real.exp (Numerics.val 357) := …  -- left out, as it's much like another proof
lemma c364 (h : Facts) : (sv (pairM (sF 18 4 G6) (sF 18 4 G6))).mom 4 ≤ Real.exp (Numerics.val 364) :=
  (mom4_pair sy60).trans_le (h.2.2.2.2.2.2.1.2.2.1 0 Nat.one_pos)

-- Left out here: 42 repetitive declarations (c466, c467, c468, …, c530).
lemma c532 (h : Facts) : Real.exp (Numerics.val 532) ≤ (RS 18 A6 6).x 0 :=
  r_ray (RS_tri ws6 fs6 6 (by decide)) (c504 h) (c530 h) (h.2.2.2.2.2.2.2.2.1.2.2.2.2.2.2.2.2.2.2.2.1 0 Nat.one_pos)
lemma c534 (h : Facts) : (RS 7 A4 6).mom 24 ≤ Real.exp (Numerics.val 534) := …  -- left out, as it's much like another proof
lemma c536 (h : Facts) : (RS 7 A4 24).mom 6 ≤ Real.exp (Numerics.val 534) := …  -- left out, as it's much like another proof
lemma c537 (h : Facts) : (TS 6 24).mom 4 ≤ Real.exp (Numerics.val 534) := …  -- left out, as it's much like another proof
lemma c538 (h : Facts) : (TS 4 24).mom 6 ≤ Real.exp (Numerics.val 534) :=
  (TS_mom 4 24 6 (by decide)).trans_le <| (Z3_a 4 24 6).trans_le <| (Z3_b 24 4 6).trans_le <| (Z3_a 24 6 4).trans_le <| (TS_mom 6 24 4 (by decide)).ge.trans (c537 h)
lemma c539 (h : Facts) : (RS 18 A6 4).mom 24 ≤ Real.exp (Numerics.val 534) :=
  (rm6 4 24 (by decide)).trans_le <| (TS_mom 4 24 6 (by decide)).ge.trans (c538 h)
lemma c541 (h : Facts) : Real.exp (Numerics.val 541) ≤ (sv (pairM (app (sw 18 A6) (sF 18 4 G6)) (sF 18 4 G6))).mom 4 := …  -- left out, as it's much like another proof
lemma c543 (h : Facts) : Real.exp (Numerics.val 543) ≤ (RS 18 A6 4).x 0 :=
  r_ray (RS_tri ws6 fs6 4 (by decide)) (c364 h) (c541 h) (h.2.2.2.2.2.2.2.2.1.2.2.2.2.2.2.2.2.2.2.2.2.2.2.1 0 Nat.one_pos)
lemma l544 (h : Facts) : Ls (RS 18 A6 4) 1 lo544 := Ls.top (ls_nil (lo := C40 0)) (c543 h)
lemma c545 (h : Facts) : (RS 18 A6 4).x 0 ≤ Real.exp (Numerics.val 545) :=
  r_slack (l544 h) 0 (by decide) (c539 h) (h.2.2.2.2.2.2.2.2.1.2.2.2.2.2.2.2.2.2.2.2.2.2.2.2.1 0 Nat.one_pos)

-- Left out here: 34 repetitive declarations (c546, c598, c599, …, l628).
lemma c639 (h : Facts) : (RS 18 A6 8).x 1 ≤ Real.exp (Numerics.val 639) :=
  r_slack (l628 h) 1 (by decide) (c637 h) (h.2.2.2.2.2.2.2.2.2.2.1.2.2.2.2.2.2.2.2.2.1 0 Nat.one_pos)

-- Left out here: 40 repetitive declarations (c641, c643, c645, …, c755).
lemma c757 (h : Facts) : Real.exp (Numerics.val 757) ≤ (RS 47 A8 12).x 0 :=
  r_ray (RS_tri ws8 fs8 12 (by decide)) (c741 h) (c755 h) (h.2.2.2.2.2.2.2.2.2.2.2.2.1.2.2.2.2.2.2.2.2.2.2.2.1 0 Nat.one_pos)
lemma c759 (h : Facts) : (sv (pairM (sF 47 4 G8) (sF 47 4 G8))).mom 6 ≤ Real.exp (Numerics.val 759) := …  -- left out, as it's much like another proof
lemma c761 (h : Facts) : (RS 18 A6 8).x 1 ≤ Real.exp (Numerics.val 761) :=
  r_slack (l628 h) 1 (by decide) (c618 h) (h.2.2.2.2.2.2.2.2.2.2.2.2.1.2.2.2.2.2.2.2.2.2.2.2.2.2.1 0 Nat.one_pos)
lemma c763 (h : Facts) : (RS 18 A6 8).x 0 ≤ Real.exp (Numerics.val 763) := …  -- left out, as it's much like another proof
lemma c765 (h : Facts) : (RS 18 A6 8).mom 48 ≤ Real.exp (Numerics.val 765) := …  -- left out, as it's much like another proof
lemma c767 (h : Facts) : (RS 18 A6 48).mom 8 ≤ Real.exp (Numerics.val 765) := …  -- left out, as it's much like another proof
lemma c768 (h : Facts) : (TS 8 48).mom 6 ≤ Real.exp (Numerics.val 765) := …  -- left out, as it's much like another proof
lemma c769 (h : Facts) : (TS 6 48).mom 8 ≤ Real.exp (Numerics.val 765) := …  -- left out, as it's much like another proof
lemma c770 (h : Facts) : (RS 47 A8 6).mom 48 ≤ Real.exp (Numerics.val 765) :=
  (rm8 6 48 (by decide)).trans_le <| (TS_mom 6 48 8 (by decide)).ge.trans (c769 h)
lemma c772 (h : Facts) : Real.exp (Numerics.val 772) ≤ (sv (pairM (app (sw 47 A8) (sF 47 4 G8)) (sF 47 4 G8))).mom 6 := …  -- left out, as it's much like another proof
lemma c774 (h : Facts) : Real.exp (Numerics.val 774) ≤ (RS 47 A8 6).x 0 :=
  r_ray (RS_tri ws8 fs8 6 (by decide)) (c759 h) (c772 h) (h.2.2.2.2.2.2.2.2.2.2.2.2.2.1.2.1 0 Nat.one_pos)
lemma l775 (h : Facts) : Ls (RS 47 A8 6) 1 lo775 := Ls.top (ls_nil (lo := C40 0)) (c774 h)
lemma c776 (h : Facts) : (RS 47 A8 6).x 0 ≤ Real.exp (Numerics.val 776) :=
  r_slack (l775 h) 0 (by decide) (c770 h) (h.2.2.2.2.2.2.2.2.2.2.2.2.2.1.2.2.1 0 Nat.one_pos)
lemma c777 (h : Facts) : (sv (pairM (app (sw 47 A8) (sF 47 4 G8)) (app (sw 47 A8) (sF 47 4 G8)))).mom 6 ≤ Real.exp (Numerics.val 777) := …  -- left out, as it's much like another proof
lemma c791 (h : Facts) : (RS 18 A6 8).mom 48 ≤ Real.exp (Numerics.val 791) := …  -- left out, as it's much like another proof
lemma c793 (h : Facts) : (RS 18 A6 48).mom 8 ≤ Real.exp (Numerics.val 791) := …  -- left out, as it's much like another proof
lemma c794 (h : Facts) : (TS 8 48).mom 6 ≤ Real.exp (Numerics.val 791) := …  -- left out, as it's much like another proof
lemma c795 (h : Facts) : (TS 6 48).mom 8 ≤ Real.exp (Numerics.val 791) := …  -- left out, as it's much like another proof
lemma c796 (h : Facts) : (RS 47 A8 6).mom 48 ≤ Real.exp (Numerics.val 791) :=
  (rm8 6 48 (by decide)).trans_le <| (TS_mom 6 48 8 (by decide)).ge.trans (c795 h)
lemma c798 (h : Facts) : (RS 47 A8 6).x 0 ≤ Real.exp (Numerics.val 798) :=
  r_slack (l775 h) 0 (by decide) (c796 h) (h.2.2.2.2.2.2.2.2.2.2.2.2.2.1.2.2.2.2.2.1 0 Nat.one_pos)

-- Left out here: 11 repetitive declarations (c799, c801, c802, …, l758).
lemma c810 (h : Facts) : (RS 47 A8 12).x 1 ≤ Real.exp (Numerics.val 810) :=
  r_slack (l758 h) 1 (by decide) (c649 h) (h.2.2.2.2.2.2.2.2.2.2.2.2.2.1.2.2.2.2.2.2.2.2.2.2.2.2.2.2.2.1 0 Nat.one_pos)
lemma c812 (h : Facts) : (RS 47 A8 12).x 0 ≤ Real.exp (Numerics.val 812) := …  -- left out, as it's much like another proof
lemma c814 (h : Facts) : (RS 47 A8 12).mom 48 ≤ Real.exp (Numerics.val 814) := …  -- left out, as it's much like another proof
lemma c816 (h : Facts) : (RS 47 A8 48).mom 12 ≤ Real.exp (Numerics.val 814) := …  -- left out, as it's much like another proof
lemma c818 (h : Facts) : (sv (pairM (sF 47 4 G8) (sF 47 4 G8))).mom 48 ≤ Real.exp (Numerics.val 818) := …  -- left out, as it's much like another proof
lemma c820 (h : Facts) : Real.exp (Numerics.val 820) ≤ (sv (pairM (app (sw 47 A8) (sF 47 4 G8)) (sF 47 4 G8))).mom 48 := …  -- left out, as it's much like another proof
lemma c822 (h : Facts) : Real.exp (Numerics.val 822) ≤ (RS 47 A8 48).x 0 :=
  r_ray (RS_tri ws8 fs8 48 (by decide)) (c818 h) (c820 h) (h.2.2.2.2.2.2.2.2.2.2.2.2.2.2.1.2.2.2.2.1 0 Nat.one_pos)

-- Left out here: 11 repetitive declarations (c824, c825, c826, …, c840).
lemma c842 (h : Facts) : Real.exp (Numerics.val 842) ≤ (RS 47 A8 16).x 0 :=
  r_ray (RS_tri ws8 fs8 16 (by decide)) (c838 h) (c840 h) (h.2.2.2.2.2.2.2.2.2.2.2.2.2.2.1.2.2.2.2.2.2.2.2.2.2.2.2.2.2.2.1 0 Nat.one_pos)
lemma c844 (h : Facts) : (sv (pairM (app (sw 47 A8) (sF 47 4 G8)) (app (sw 47 A8) (sF 47 4 G8)))).mom 16 ≤ Real.exp (Numerics.val 844) := …  -- left out, as it's much like another proof
lemma l843 (h : Facts) : Ls (RS 47 A8 16) 1 lo843 := Ls.top (ls_nil (lo := C40 0)) (c842 h)
lemma c846 (h : Facts) : (RS 47 A8 16).x 1 ≤ Real.exp (Numerics.val 846) :=
  r_slack (l843 h) 1 (by decide) (c836 h) (h.2.2.2.2.2.2.2.2.2.2.2.2.2.2.2.1.2.1 0 Nat.one_pos)
lemma c848 (h : Facts) : (RS 47 A8 16).x 0 ≤ Real.exp (Numerics.val 848) := …  -- left out, as it's much like another proof
lemma c850 (h : Facts) : (RS 47 A8 16).mom 48 ≤ Real.exp (Numerics.val 850) := …  -- left out, as it's much like another proof
lemma c852 (h : Facts) : (RS 47 A8 48).mom 16 ≤ Real.exp (Numerics.val 850) := …  -- left out, as it's much like another proof
lemma l823 (h : Facts) : Ls (RS 47 A8 48) 1 lo823 := Ls.top (ls_nil (lo := C40 0)) (c822 h)
lemma c854 (h : Facts) : (RS 47 A8 48).x 1 ≤ Real.exp (Numerics.val 854) := …  -- left out, as it's much like another proof
lemma c856 (h : Facts) : (RS 47 A8 48).x 0 ≤ Real.exp (Numerics.val 856) := …  -- left out, as it's much like another proof
lemma c858 (h : Facts) : (RS 47 A8 48).mom 96 ≤ Real.exp (Numerics.val 858) := …  -- left out, as it's much like another proof
lemma c860 (h : Facts) : (RS 47 A8 96).mom 48 ≤ Real.exp (Numerics.val 858) := …  -- left out, as it's much like another proof
lemma c861 (h : Facts) : (TS 48 96).mom 8 ≤ Real.exp (Numerics.val 858) := …  -- left out, as it's much like another proof
lemma c862 (h : Facts) : (TS 8 96).mom 48 ≤ Real.exp (Numerics.val 858) := …  -- left out, as it's much like another proof
lemma c863 (h : Facts) : (TS 8 48).mom 96 ≤ Real.exp (Numerics.val 858) := …  -- left out, as it's much like another proof
end HC
theorem main : Facts → Upper (0.362507188) :=
  fun h => HC.upper_Z3 3 23 47 (A := 8) (B := 48) (C := 96) (by decide) (by norm_num) ((HC.TS_mom 8 48 96 (by decide)).ge.trans ((HC.c863 h).trans (h.2.2.2.2.2.2.2.2.2.2.2.2.2.2.2.1.2.2.2.2.2.2.2.1 0 Nat.one_pos)))

end
end
```
